# AlC with bosons: bounds proved in Lean

## Problem

I want rigorous lower and upper bounds on the lowest energy, in hartree, that the following system would have if its 19 electrons were spinless bosons of the same mass and charge: AlC with its nuclei 3.747 bohr apart. The lowest energy is the infimum of the spectrum, whether or not the particles stay together. The nuclei are fixed. The Hamiltonian is the nonrelativistic Coulomb one for point charges, with no other interaction. Energies include the repulsion of the fixed nuclei. The Lean file below gives their positions in bohr, and the masses in electron masses.

## Result

The exact value is between -772.268 and -630.379. The bounds differ by 18% of the size of the lower one.

## The claim in Lean 4

```lean
import Mathlib

open MeasureTheory

abbrev Space := EuclideanSpace ℝ (Fin 3)

/-- `N` quantum particles: their masses, their potential energy, and a condition on their wave function. -/
structure Particles (N : ℕ) where
  mass : Fin N → ℝ
  potential : (Fin N → Space) → ℝ
  Allowed : ((Fin N → Space) → ℝ) → Prop

def Particles.IsState {N : ℕ} (S : Particles N) (ψ : (Fin N → Space) → ℝ) : Prop :=
  ContDiff ℝ (⊤ : ℕ∞) ψ ∧ HasCompactSupport ψ ∧ S.Allowed ψ ∧ ∫ x, ψ x ^ 2 = 1

noncomputable def kinetic {N : ℕ} (mass : Fin N → ℝ) (ψ : (Fin N → Space) → ℝ)
    (x : Fin N → Space) : ℝ :=
  ∑ i, ∑ k, fderiv ℝ ψ x (Pi.single i (EuclideanSpace.single k 1)) ^ 2 / (2 * mass i)

noncomputable def Particles.energy {N : ℕ} (S : Particles N) (ψ : (Fin N → Space) → ℝ) : ℝ :=
  ∫ x, (kinetic S.mass ψ x + S.potential x * ψ x ^ 2)

noncomputable def Particles.groundEnergy {N : ℕ} (S : Particles N) : ℝ :=
  sInf (S.energy '' {ψ | S.IsState ψ})

/-- The Pauli principle for electrons, of which the first `up` have spin up and the rest spin down. -/
def Pauli {N : ℕ} (up : ℕ) (ψ : (Fin N → Space) → ℝ) : Prop :=
  ∀ i j : Fin N, i ≠ j → (i.val < up ↔ j.val < up) → ∀ x, ψ (x ∘ Equiv.swap i j) = -ψ x

/-- The Coulomb energy of electrons at `x`, among nuclei given as (charge, position). -/
noncomputable def coulomb {N : ℕ} (nuclei : List (ℝ × Space)) (x : Fin N → Space) : ℝ :=
  ∑ i, ((∑ j ∈ Finset.Iio i, 1 / ‖x i - x j‖) - (nuclei.map fun n => n.1 / ‖x i - n.2‖).sum)

/-- The Coulomb repulsion of the nuclei, with each pair counted once. -/
noncomputable def nuclearRepulsion : List (ℝ × Space) → ℝ
  | [] => 0
  | n :: rest => (rest.map fun m => n.1 * m.1 / ‖n.2 - m.2‖).sum + nuclearRepulsion rest

/-- `N` electrons, `up` of them with spin up, among fixed nuclei. -/
noncomputable def molecule (N up : ℕ) (nuclei : List (ℝ × Space)) : Particles N where
  mass _ := 1
  potential x := coulomb nuclei x + nuclearRepulsion nuclei
  Allowed := Pauli up

/-- The same particles, with a further condition on their wave function. -/
def Particles.restrict {N : ℕ} (S : Particles N) (P : ((Fin N → Space) → ℝ) → Prop) : Particles N :=
  { S with Allowed := fun ψ => S.Allowed ψ ∧ P ψ }

/-- The same particles, with `V` added to their potential energy. -/
def Particles.perturb {N : ℕ} (S : Particles N) (V : (Fin N → Space) → ℝ) : Particles N :=
  { S with potential := fun x => S.potential x + V x }

/-- The energy levels, by the min-max principle. They are counted from 0, with multiplicity. -/
noncomputable def Particles.level {N : ℕ} (S : Particles N) (k : ℕ) : ℝ :=
  sInf {E | ∃ ψ : Fin (k + 1) → (Fin N → Space) → ℝ, ∀ c : Fin (k + 1) → ℝ, ∑ a, c a ^ 2 = 1 →
    S.IsState (∑ a, c a • ψ a) ∧ S.energy (∑ a, c a • ψ a) ≤ E}

noncomputable def mean {N : ℕ} (f ψ : (Fin N → Space) → ℝ) : ℝ :=
  ∫ x, f x * ψ x ^ 2

/-- The value of `A` in the ground state, or its least value if there are several: the lower limit of
`A ψ` as the energy of `ψ` tends to the lowest. -/
noncomputable def Particles.groundValue {N : ℕ} (S : Particles N) (A : ((Fin N → Space) → ℝ) → ℝ) : ℝ :=
  sSup {a | ∃ ε > 0, ∀ ψ, S.IsState ψ → S.energy ψ ≤ S.groundEnergy + ε → a ≤ A ψ}

/-- Moving point charges, among any fixed nuclei. Particles with the same label are identical and have
the same spin projection. They are bosons if that label is in `bosons`, and otherwise fermions. -/
noncomputable def moving (N : ℕ) (mass charge : Fin N → ℝ) (label : Fin N → ℕ) (bosons : List ℕ)
    (fixed : List (ℝ × Space)) : Particles N where
  mass := mass
  potential x := (∑ i, ((∑ j ∈ Finset.Iio i, charge i * charge j / ‖x i - x j‖) +
    (fixed.map fun n => charge i * n.1 / ‖x i - n.2‖).sum)) + nuclearRepulsion fixed
  Allowed ψ := ∀ i j, i ≠ j → label i = label j →
    ∀ x, ψ (x ∘ Equiv.swap i j) = if label i ∈ bosons then ψ x else -ψ x

noncomputable def nuclei : List (ℝ × Space) :=
  [(13, !₂[0, 0, 1.183]), (6, !₂[0, 0, -2.564])]

noncomputable def particles : Particles 19 :=
  moving 19
    (mass := ![1, 1, 1, 1, 1, 1, 1, 1, 1, 1, 1, 1, 1, 1, 1, 1, 1, 1, 1])
    (charge := ![-1, -1, -1, -1, -1, -1, -1, -1, -1, -1, -1, -1, -1, -1, -1, -1, -1, -1, -1])
    (label := ![0, 0, 0, 0, 0, 0, 0, 0, 0, 0, 0, 0, 0, 0, 0, 0, 0, 0, 0])
    (bosons := [0]) (fixed := nuclei)

noncomputable def quantity : ℝ :=
  particles.groundEnergy

def Claim (bound : ℝ) : Prop :=
  bound ≤ quantity
```

## Numerical facts

These assertions were checked in ball arithmetic. The proof assumes them, as the proposition `Facts` about exact real numbers, with their definitions in the namespace `Numerics`. A body of `...` stands for an array in the certificate.

```python
def nw() -> Nat: ...
def wa(i: Nat) -> Real: ...
def wc(i: Nat) -> Real: ...
def se(i: Nat, j: Nat) -> Real: ...
def sc(i: Nat, j: Nat, k: Nat) -> Real: ...
def gc(i: Nat, j: Nat) -> Real: ...
def gb(i: Nat, j: Nat) -> Real: ...
def gt(i: Nat, j: Nat) -> Real: ...
def mm(i: Nat) -> Real: ...
def tt(i: Nat) -> Real: ...
def rr(i: Nat) -> Real: ...
def oe(i: Nat, j: Nat) -> Real: ...
def oc(i: Nat, j: Nat) -> Real: ...
def Z(a: Nat) -> Real:
    return 13 if a==0 else 6
def dd(a: Nat, b: Nat) -> Real:
    return 0 if a==b else 3.747
def M(p: Real) -> Real:
    return sqrt(pi/p)**3
def ker(q: Real, p: Real, d: Real) -> Real:
    return exp(-(p/(1+q*p))*d**2)/sqrt(1+q*p)**3
def O(p: Real, q: Real, d: Real) -> Real:
    return M(p)*ker(1/p,q,d)
def J(q: Real, d: Real) -> Real:
    return 2/sqrt(pi)*(boys(0,d**2/q)/sqrt(q))
def nn(a: Nat) -> Real:
    return sum(oc(a,i)*oc(a,j)*M(oe(a,i)+oe(a,j)) for i in range(16) for j in range(16))
def rc(a: Nat, i: Nat, j: Nat) -> Real:
    return oc(a,i)*oc(a,j)/nn(a)
def TT(a: Nat) -> Real:
    return sum(rc(a,i,j)*(2*oe(a,i)*oe(a,j))*(3/(2*(oe(a,i)+oe(a,j)))*M(oe(a,i)+oe(a,j))) for i in range(16) for j in range(16))
def VV(a: Nat, b: Nat) -> Real:
    return sum(rc(a,i,j)*(M(oe(a,i)+oe(a,j))*J(1/(oe(a,i)+oe(a,j)),dd(a,b))) for i in range(16) for j in range(16))
def JJ(p: Real, q: Real, d: Real) -> Real:
    return M(p)*M(q)*J(1/p+1/q,d)
@table(2,2)
def EE(a: Nat, b: Nat) -> Real:
    return sum(rc(a,i,j)*sum(rc(b,k,l)*JJ(oe(a,i)+oe(a,j),oe(b,k)+oe(b,l),dd(a,b)) for k in range(16) for l in range(16)) for i in range(16) for j in range(16))
def site(i: Nat) -> Nat:
    return 0 if i<13 else 1
def W(r: Real) -> Real:
    return sum(wc(k)*O(2*wa(k),2*wa(k),r) for k in range(nw()))
@table(nw(),22)
def tM(k: Nat, i: Nat) -> Real:
    return M(2*wa(k))
@table(nw(),22)
def tE(k: Nat, i: Nat) -> Real:
    return -(se(k,i)/(1+1/(2*wa(k))*se(k,i)))
@table(nw(),22)
def tS(k: Nat, i: Nat) -> Real:
    return sqrt(1+1/(2*wa(k))*se(k,i))**3
def U(a: Nat, r: Real) -> Real:
    return sum(wc(k)*sum(sc(k,a,i)*(tM(k,i)*(exp(tE(k,i)*r**2)/tS(k,i))) for i in range(22)) for k in range(nw()))
def sg(a: Nat, i: Nat, r: Real) -> Real:
    return 1/(1+exp(gb(a,i)*(r-gt(a,i))))
def gg(a: Nat, r: Real) -> Real:
    return sum(gc(a,i)*sg(a,i,r) for i in range(80))
def gd(a: Nat, r: Real, s: Real) -> Real:
    return sum(gc(a,i)*gb(a,i)*sg(a,i,r)*(1-sg(a,i,s)) for i in range(80))
def grid(i: Nat) -> Real:
    return (exp(real(i)/20000)-1)/1000
def KK(a: Nat, r: Real, s: Real) -> Real:
    return U(a,s)-gd(a,r,s)/2-gg(a,r)**2/2-(mm(a) if s<rr(a) else tt(a))
def cell(a: Nat, r: Real, s: Real) -> Real:
    return gg(a,s)-Z(a)+min(r*KK(a,r,s),s*KK(a,r,s))
DD = sum(wc(k)*sum(sc(k,a,i)*sum(sc(k,b,j)*O(se(k,i),se(k,j),dd(a,b)) for b in range(2) for j in range(22)) for a in range(2) for i in range(22)) for k in range(nw()))
mu = min(mm(0)+tt(1),mm(1)+tt(0))-0.002
lower = 19*mu-DD/2-19*W(0)/2+78/3.747
upper = sum(TT(site(i)) for i in range(19))+(sum(sum((EE(site(i),site(j)) if j<i else 0) for j in range(19))-(13*VV(site(i),0)+6*VV(site(i),1)) for i in range(19))+78/3.747)
assert all(0<oe(a,i) for a in range(2) for i in range(16))
assert all(0<nn(a) for a in range(2))
assert all(0<wa(k) and 0<=wc(k) and all(0<se(k,i) and 0<=sc(k,a,i) for a in range(2) for i in range(22)) for k in range(nw()))
assert all(0<=gc(a,i) and 0<=gb(a,i) for a in range(2) for i in range(80))
assert all(grid(i+1)*W(grid(i))<=1 for i in range(280000))
assert sum(wc(k)*O(2*wa(k),2*wa(k),0)/wa(k) for k in range(nw()))<=grid(280000)
assert all(0<=cell(a,grid(i),grid(i+1)) for a in range(2) for i in range(280000))
assert all(mm(a)<=tt(a) and tt(a)<=-(Z(a)/grid(280000))-sum(gc(a,i)*gb(a,i)*sg(a,i,grid(280000)) for i in range(80))/2-gg(a,grid(280000))**2/2 for a in range(2))
assert rr(0)+rr(1)<=3.747 and gg(0,rr(0))*gg(1,0)<=0.002 and gg(0,0)*gg(1,rr(1))<=0.002
assert -772.268<=show(lower) and show(upper+0.00001*sum(TT(site(i)) for i in range(19)))<-630.379
assert all(0<oc(a,i) for a in range(2) for i in range(16))
```

The certificate's arrays, by value or by size: oe: 2 × 16; oc: 2 × 16; wa: 21; wc: 21; se: 21 × 22; sc: 21 × 2 × 22; gc: 2 × 80; gb: 2 × 80; gt: 2 × 80; mm = [-5.328782727721739, -5.19962830381254]; tt = [-0.24771165924371363, -0.11855724062664462]; rr = [1.3, 2.446999999]; nw = 21.

The calls to `show` printed:

```text
[-772.2676760842790626599904 +/- 2.74e-23]
[-630.3799621125572838516217 +/- 2.12e-23]
```

## Proof

Comments that start with `-->` or `/->` are Lean's own output: what is new in the first goal and its hypotheses before the next tactic, apart from very long entries. In them, … is a subterm that hasn't changed since that goal or hypothesis was last shown.

```lean
lemma tri (f:Fin 19→Fin 19→ℝ) (h:∀i j,f i j=f j i):∑i,∑j∈Finset.Iio i,f i j=((∑i,∑j,f i j)-∑i,f i i)/2 := …  -- left out, as it's much like another proof
noncomputable section
open Real Numerics Filter Topology
open Finset (range)
section
variable {α β ι:Type*} [MeasurableSpace α] [MeasurableSpace β] {μ:Measure α} {ν:Measure β} {f g:α→ℝ} {u v:ℝ}
structure HI (μ:Measure α) (f:α→ℝ) (v:ℝ):Prop where
 i:Integrable f μ
 e:∫x,f x ∂μ=v
lemma HI.c (h:HI μ f u) (a:∀x,f x=g x) (b:u=v):HI μ g v := by rwa [←funext a,←b]
lemma HI.mul (h:HI μ f u) (c:ℝ):HI μ (fun x=>c*f x) (c*u) := ⟨h.i.const_mul c,by rw [integral_const_mul,h.e]⟩
lemma HI.add (h:HI μ f u) (k:HI μ g v):HI μ (fun x=>f x+g x) (u+v) := ⟨h.i.add k.i,by rw [integral_add h.i k.i,h.e,k.e]⟩
lemma HI.sub (h:HI μ f u) (k:HI μ g v):HI μ (fun x=>f x-g x) (u-v) := ⟨h.i.sub k.i,by rw [integral_sub h.i k.i,h.e,k.e]⟩
lemma HI.sum (s:Finset ι) {f:ι→α→ℝ} {v:ι→ℝ} (h:∀i∈s,HI μ (f i) (v i)):HI μ (fun x=>∑i∈s,f i x) (∑i∈s,v i) := …  -- left out, as it's much like another proof
lemma HI.of (h:∫x,f x ∂μ=v) (p:0< v):HI μ f v := ⟨.of_integral_ne_zero (h ▸ p.ne'),h⟩
lemma HI.comp (h:HI μ f u) {t:β→α} (m:MeasurePreserving t ν μ):HI ν (fun x=>f (t x)) u :=
 ⟨m.integrable_comp_of_integrable h.i,by rw [←integral_map m.aemeasurable (m.map_eq ▸ h.i.1),m.map_eq,h.e]⟩
lemma dens (m:Measurable g) (p:∀x,0≤ g x):HI (μ.withDensity fun x=>.ofReal (g x)) f u ↔ HI μ (fun x=>g x*f x) u := by
 have a:=integrable_withDensity_iff_integrable_smul' (μ:=μ) (g:=f) m.ennreal_ofReal (by simp)
 --> a : Integrable f (μ.withDensity fun x => ENNReal.ofReal (g x)) ↔ Integrable (fun x => (ENNReal.ofReal (g x)).toReal • f x) μ
 have b:=integral_withDensity_eq_integral_toReal_smul (μ:=μ) m.ennreal_ofReal (by simp) f
 --> b : (∫ (x : α), f x ∂μ.withDensity fun x => ENNReal.ofReal (g x)) = ∫ (x : α), (ENNReal.ofReal (g x)).toReal • f x ∂μ
 simp only [ENNReal.toReal_ofReal (p _),smul_eq_mul] at a b
 --> a : Integrable f (μ.withDensity fun x => ENNReal.ofReal (g x)) ↔ Integrable (fun x => g x * f x) μ
 --> b : (∫ (x : α), f x ∂μ.withDensity fun x => ENNReal.ofReal (g x)) = ∫ (x : α), g x * f x ∂μ
 exact ⟨fun h=>⟨a.1 h.i,b ▸ h.e⟩,fun h=>⟨a.2 h.i,b.trans h.e⟩⟩
lemma subs {q:ℝ} (hq:0< q) (d:ℝ):HI (volume.restrict (.Ioi 0)) (fun t=>Numerics.ker q (t^2) d) ((∫u in (0:ℝ)..1,exp (-(d^2/q)*u^2))/√q) := by
 refine .of ?_ (div_pos (intervalIntegral.intervalIntegral_pos_of_pos (Continuous.intervalIntegrable (by fun_prop) _ _) (fun _=>exp_pos _) one_pos) (by positivity))
 --> ⊢ ∫ (x : ℝ) in Set.Ioi 0, Numerics.ker q (x ^ 2) d = (∫ (u : ℝ) in 0..1, rexp (-(d ^ 2 / q) * u ^ 2)) / √q
 let f (t:ℝ):=√q*t/√(1+q*t^2)
 have p (t:ℝ):0<1+q*t^2:=by positivity
 have D (t):HasDerivAt f (√q/√(1+q*t^2)^3) t:=by
  have z:=sqrt_pos.2 (p t)
  --> z : 0 < √(1 + q * t ^ 2)
  refine (((hasDerivAt_id' t).const_mul √q).div ((((hasDerivAt_pow 2 t).const_mul q).const_add 1).sqrt (p t).ne') z.ne').congr_deriv ?_
  --> ⊢ (√q * 1 * √(1 + q * t ^ 2) - √q * t * (q * (↑2 * t ^ (2 - 1)) / (2 * √(1 + q * t ^ 2)))) / √(1 + q * t ^ 2) ^ 2 = √q / √(1 + q * t ^ 2) ^ 3
  have:=sq_sqrt (p t).le
  --> this : √(1 + q * t ^ 2) ^ 2 = 1 + q * t ^ 2
  generalize √(1+q*t^2)=s at *
  --> s : ℝ;  z : 0 < s;  this : s ^ 2 = 1 + q * t ^ 2
  --> ⊢ (√q * 1 * s - √q * t * (q * (↑2 * t ^ (2 - 1)) / (2 * s))) / s ^ 2 = √q / s ^ 3
  norm_num;field_simp;/-> ⊢ s ^ 2 - t ^ 2 * q = 1 -/ linarith
 have S (t):f t^2=q*t^2/(1+q*t^2):=by simp only [f,div_pow,mul_pow,sq_sqrt hq.le,sq_sqrt (p t).le]
 have I:f '' .Ioi 0=.Ioo 0 1:=by
  ext u;constructor
  --> u : ℝ  ⊢ u ∈ f '' Set.Ioi 0 → u ∈ Set.Ioo 0 1
  · rintro ⟨t,ht:0< t,rfl⟩
    --> t : ℝ;  ht : 0 < t  ⊢ f t ∈ Set.Ioo 0 1
    have:f t^2<1:=by rw [S,div_lt_one (p t)];/-> ⊢ q * t ^ 2 < 1 + q * t ^ 2 -/ linarith
    exact ⟨by positivity,by nlinarith⟩
  --> u : ℝ  ⊢ u ∈ Set.Ioo 0 1 → u ∈ f '' Set.Ioi 0
  · rintro ⟨a,b⟩
    --> a : 0 < u;  b : u < 1
    have:0<1-u^2:=by nlinarith
    refine ⟨u/√(q*(1-u^2)),Set.mem_Ioi.2 (by positivity),(sq_eq_sq₀ (by positivity) a.le).1 ?_⟩
    --> ⊢ f (u / √(q * (1 - u ^ 2))) ^ 2 = u ^ 2
    rw [S,div_pow,sq_sqrt (by positivity)];field_simp;/-> ⊢ 1 = 1 - u ^ 2 + u ^ 2 -/ ring
 rw [intervalIntegral.integral_of_le zero_le_one,integral_Ioc_eq_integral_Ioo,←I,integral_image_eq_integral_abs_deriv_smul measurableSet_Ioi (fun t _=>(D t).hasDerivWithinAt) (strictMono_of_hasDerivAt_pos D fun t=>by positivity).injective.injOn,←integral_div]
 --> ⊢ … = ∫ (a : ℝ) in Set.Ioi 0, |√q / √(1 + q * a ^ 2) ^ 3| • rexp (-(d ^ 2 / q) * f a ^ 2) / √q
 congr 1;ext t
 --> t : ℝ  ⊢ Numerics.ker q (t ^ 2) d = |√q / √(1 + q * t ^ 2) ^ 3| • rexp (-(d ^ 2 / q) * f t ^ 2) / √q
 rw [S,abs_of_pos (by positivity),smul_eq_mul,Numerics.ker];/-> ⊢ rexp (-(t ^ 2 / (1 + q * t ^ 2)) * d ^ 2) / √(1 + q * t ^ 2) ^ 3 = √q / √(1 + q * t ^ 2) ^ 3 * rexp (-(d ^ 2 / q) * (q * t ^ 2 / (1 + q * t ^ 2))) / √q -/ field_simp
lemma coul [SFinite μ] {q d m:ℝ} (hq:0< q) (mf:Measurable f) (mg:Measurable g) (pf:∀x,0≤ f x) (pg:∀x,0≤ g x)
 (h:∀a,0< a→HI μ (fun x=>f x*exp (-a*g x^2)) (m*Numerics.ker q a d)):HI μ (fun x=>f x/g x) (m*J q d) := by
 have s:=(subs hq d).mul m
 --> s : HI (volume.restrict (Set.Ioi 0)) (fun x => m * Numerics.ker q (x ^ 2) d) (m * ((∫ (u : ℝ) in 0..1, rexp (-(d ^ 2 / q) * u ^ 2)) / √q))
 have a:∀ᵐt:ℝ ∂volume.restrict (.Ioi 0),HI μ (fun x=>f x*exp (-t^2*g x^2)) (m*Numerics.ker q (t^2) d):=(ae_restrict_mem measurableSet_Ioi).mono fun t ht=>h _ (pow_pos ht 2)
 have i:Integrable (Function.uncurry fun (t:ℝ) x=>f x*exp (-t^2*g x^2)) ((volume.restrict (.Ioi 0)).prod μ):=by
  refine (integrable_prod_iff (Measurable.aestronglyMeasurable (by unfold Function.uncurry;fun_prop))).2 ⟨a.mono fun t h=>h.i,s.i.congr (a.mono fun t h=>?_)⟩
  --> t : ℝ;  h : HI μ (fun x => f x * rexp (-t ^ 2 * g x ^ 2)) (m * Numerics.ker q (t ^ 2) d)
  --> ⊢ (fun x => m * Numerics.ker q (x ^ 2) d) t = (fun x => ∫ (y : α), ‖Function.uncurry (fun t x => f x * rexp (-t ^ 2 * g x ^ 2)) (x, y)‖ ∂μ) t
  simpa [abs_of_nonneg (pf _)] using h.e.symm
 have k:HI μ (fun x=>∫t in .Ioi (0:ℝ),f x*exp (-t^2*g x^2)) _:=⟨i.integral_prod_right,(integral_integral_swap i).symm.trans ((integral_congr_ae (a.mono fun t h=>h.e)).trans s.e)⟩
 --> k : HI μ (fun x => ∫ (t : ℝ) in Set.Ioi 0, f x * rexp (-t ^ 2 * g x ^ 2)) (m * ((∫ (u : ℝ) in 0..1, rexp (-(d ^ 2 / q) * u ^ 2)) / √q))
 refine (k.mul (2/√π)).c (fun x=>?_) ?_
 --> x : α  ⊢ 2 / √π * ∫ (t : ℝ) in Set.Ioi 0, f x * rexp (-t ^ 2 * g x ^ 2) = f x / g x
 · simp_rw [show ∀t:ℝ,-t^2*g x^2= -(g x^2)*t^2 from fun t=>by ring]
   --> ⊢ 2 / √π * ∫ (t : ℝ) in Set.Ioi 0, f x * rexp (-g x ^ 2 * t ^ 2) = f x / g x
   rw [integral_const_mul,integral_gaussian_Ioi,sqrt_div pi_pos.le,sqrt_sq (pg x)];/-> ⊢ 2 / √π * (f x * (√π / g x / 2)) = f x / g x -/ field_simp
 --> ⊢ 2 / √π * (m * ((∫ (u : ℝ) in 0..1, rexp (-(d ^ 2 / q) * u ^ 2)) / √q)) = m * J q d
 · simp [J,boys];/-> ⊢ 2 / √π * (m * ((∫ (u : ℝ) in 0..1, rexp (-(d ^ 2 / q * u ^ 2))) / √q)) = m * (2 / √π * ((∫ (u : ℝ) in 0..1, rexp (-(d ^ 2 / q * u ^ 2))) / √q)) -/ ring
end
def G (p:ℝ) (c x:Space):=exp (-p*‖x-c‖^2)
@[fun_prop] lemma Gs (p c):ContDiff ℝ (⊤:ℕ∞) (G p c):=(contDiff_const.mul ((contDiff_id.sub contDiff_const).norm_sq ℝ)).exp
@[fun_prop] lemma Gc (p c):Continuous (G p c):=(Gs p c).continuous
section
variable {p q:ℝ}
lemma G0 (h:0< p) (c):HI volume (G p c) (M p):=by
 refine .of ?_ (by unfold M;positivity)
 unfold G M
 rw [integral_sub_right_eq_self (fun x:Space=>exp (-p*‖x‖^2)),GaussianFourier.integral_rexp_neg_mul_sq_norm h,sqrt_eq_rpow,←rpow_natCast,←rpow_mul (by positivity)];norm_num
lemma G2 (h:0< p) (c):HI volume (fun x=>‖x-c‖^2*G p c x) (3/(2*p)*M p):=by
 refine .of ?_ (by unfold M;/-> ⊢ 0 < 3 / (2 * p) * √(π / p) ^ 3 -/ positivity)
 --> ⊢ ∫ (x : Space), ‖x - c‖ ^ 2 * G p c x = 3 / (2 * p) * M p
 rw [←(G0 h 0).e];simp only [G,sub_zero]
 --> ⊢ ∫ (x : Space), ‖x - c‖ ^ 2 * rexp (-p * ‖x - c‖ ^ 2) = 3 / (2 * p) * ∫ (x : Space), rexp (-p * ‖x‖ ^ 2)
 rw [integral_sub_right_eq_self (fun x:Space=>‖x‖^2*exp (-p*‖x‖^2)),integral_fun_norm_addHaar volume (fun r=>r^2*exp (-p*r^2)),integral_fun_norm_addHaar (volume:Measure Space) (fun r=>exp (-p*r^2))]
 --> ⊢ Module.finrank ℝ Space • volume.real (Metric.ball 0 1) • ∫ (y : ℝ) in Set.Ioi 0, y ^ (Module.finrank ℝ Space - 1) • (y ^ 2 * rexp (-p * y ^ 2)) = 3 / (2 * p) * Module.finrank ℝ Space • volume.real (Metric.ball 0 1) • ∫ (y : ℝ) in Set.Ioi 0, y ^ (Module.finrank ℝ Space - 1) • rexp (-p * y ^ 2)
 have a:=integral_rpow_mul_exp_neg_mul_rpow (q:=2) two_pos (by norm_num) h
 --> a : ∫ (x : ℝ) in Set.Ioi 0, x ^ 2 * rexp (-p * x ^ 2) = p ^ (-(2 + 1) / 2) * (1 / 2) * Gamma ((2 + 1) / 2)
 have b:=integral_rpow_mul_exp_neg_mul_rpow (q:=4) two_pos (by norm_num) h
 --> b : ∫ (x : ℝ) in Set.Ioi 0, x ^ 4 * rexp (-p * x ^ 2) = p ^ (-(4 + 1) / 2) * (1 / 2) * Gamma ((4 + 1) / 2)
 rw [show ((4:ℝ)+1)/2=(2+1)/2+1 by norm_num,Gamma_add_one (by norm_num),show -((4:ℝ)+1)/2= -(2+1)/2-1 by norm_num,rpow_sub_one h.ne'] at b
 --> b : … = p ^ (-(2 + 1) / 2) / p * (1 / 2) * ((2 + 1) / 2 * Gamma ((2 + 1) / 2))
 norm_num [←mul_assoc,←pow_add] at a b ⊢
 --> a : ∫ (x : ℝ) in Set.Ioi 0, x ^ 2 * rexp (-(p * x ^ 2)) = p ^ (-(3 / 2)) * (1 / 2) * Gamma (3 / 2)
 --> b : ∫ (x : ℝ) in Set.Ioi 0, x ^ 4 * rexp (-(p * x ^ 2)) = p ^ (-(3 / 2)) / p * (1 / 2) * (3 / 2) * Gamma (3 / 2)
 --> ⊢ 3 * volume.real (Metric.ball 0 1) * ∫ (y : ℝ) in Set.Ioi 0, y ^ 4 * rexp (-(p * y ^ 2)) = 3 / (2 * p) * 3 * volume.real (Metric.ball 0 1) * ∫ (y : ℝ) in Set.Ioi 0, y ^ 2 * rexp (-(p * y ^ 2))
 rw [a,b];/-> ⊢ 3 * volume.real (Metric.ball 0 1) * (p ^ (-(3 / 2)) / p * (1 / 2) * (3 / 2) * Gamma (3 / 2)) = … * (p ^ (-(3 / 2)) * (1 / 2) * Gamma (3 / 2)) -/ ring
lemma GG (h:0< p) (k:0< q) (c d):HI volume (fun x=>G p c x*G q d x) (O p q ‖c-d‖):=by
 refine ((G0 (add_pos h k) ((p/(p+q))•c+(q/(p+q))•d)).mul (exp (-(q/(1+1/p*q))*‖c-d‖^2))).c (fun x=>?_) ?_
 --> x : Space
 --> ⊢ rexp (-(q / (1 + 1 / p * q)) * ‖c - d‖ ^ 2) * G (p + q) ((p / (p + q)) • c + (q / (p + q)) • d) x = G p c x * G q d x
 · simp only [G,←exp_add];congr 1
   --> ⊢ -(q / (1 + 1 / p * q)) * ‖c - d‖ ^ 2 + -(p + q) * ‖x - …‖ ^ 2 = -p * ‖x - c‖ ^ 2 + -q * ‖x - d‖ ^ 2
   simp [EuclideanSpace.norm_sq_eq,Fin.sum_univ_three];field_simp;ring
 --> ⊢ rexp (-(q / (1 + 1 / p * q)) * ‖c - d‖ ^ 2) * M (p + q) = O p q ‖c - d‖
 · unfold O M Numerics.ker
   --> ⊢ … * √(π / (p + q)) ^ 3 = √(π / p) ^ 3 * (rexp (-(q / (1 + 1 / p * q)) * ‖c - d‖ ^ 2) / √(1 + 1 / p * q) ^ 3)
   rw [show π/(p+q)=π/p/(1+1/p*q) by field_simp,sqrt_div (by positivity)];/-> ⊢ … * (√(π / p) / √(1 + 1 / p * q)) ^ 3 = … -/ ring
lemma GV (h:0< p) (c d):HI volume (fun x=>G p c x/‖x-d‖) (M p*J (1/p) ‖c-d‖):=
 coul (by positivity) (by fun_prop) (by fun_prop) (fun _=>exp_nonneg _) (fun _=>norm_nonneg _) fun _ k=>GG h k c d
lemma GE2 (h:0< p) (k:0< q) (c d):HI (volume.prod volume) (fun x:Space×Space=>G p c x.1*G q d x.2/‖x.1-x.2‖) (JJ p q ‖c-d‖):=by
 refine coul (by positivity) (by fun_prop) (by fun_prop) (fun _=>by unfold G;positivity) (fun _=>norm_nonneg _) fun a ha=>?_
 --> a : ℝ;  ha : 0 < a
 --> ⊢ HI (volume.prod volume) (fun x => G p c x.1 * G q d x.2 * rexp (-a * ‖x.1 - x.2‖ ^ 2)) (M p * M q * Numerics.ker (1 / p + 1 / q) a ‖c - d‖)
 have i:Integrable (fun x:Space×Space=>G p c x.1*G q d x.2*exp (-a*‖x.1-x.2‖^2)) (volume.prod volume):=
  ((G0 h c).i.mul_prod (G0 k d).i).mul_bdd (c:=1) (by fun_prop) (.of_forall fun x=>by simp;/-> x : Space × Space  ⊢ 0 ≤ a * ‖x.1 - x.2‖ ^ 2 -/ positivity)
 refine ⟨i,?_⟩
 --> ⊢ ∫ (x : Space × Space), … ∂volume.prod volume = M p * M q * …
 rw [integral_prod _ i]
 --> ⊢ ∫ (x : Space) (y : Space), G p c (x, y).1 * G q d (x, y).2 * rexp (-a * ‖(x, y).1 - (x, y).2‖ ^ 2) = …
 refine (((GG h (q:=a/(1+1/q*a)) (by positivity) c d).mul (M q/√(1+1/q*a)^3)).c (fun x=>?_) ?_).e
 --> x : Space  ⊢ M q / √(1 + 1 / q * a) ^ 3 * (G p c x * G (a / (1 + 1 / q * a)) d x) = ∫ (y : Space), …
 · symm;refine (((GG k ha d x).mul (G p c x)).c (fun y=>?_) ?_).e
   --> y : Space
   --> ⊢ G p c x * (G q d y * G a x y) = G p c (x, y).1 * G q d (x, y).2 * rexp (-a * ‖(x, y).1 - (x, y).2‖ ^ 2)
   · simp only [G,norm_sub_rev y x];/-> ⊢ rexp (-p * ‖x - c‖ ^ 2) * (rexp (-q * ‖y - d‖ ^ 2) * rexp (-a * ‖x - y‖ ^ 2)) = rexp (-p * ‖x - c‖ ^ 2) * rexp (-q * ‖y - d‖ ^ 2) * rexp (-a * ‖x - y‖ ^ 2) -/ ring
   --> ⊢ G p c x * O q a ‖d - x‖ = M q / √(1 + 1 / q * a) ^ 3 * (G p c x * G (a / (1 + 1 / q * a)) d x)
   · simp only [G,O,Numerics.ker,norm_sub_rev d x];/-> ⊢ rexp (-p * ‖x - c‖ ^ 2) * (M q * (rexp (-(a / (1 + 1 / q * a)) * ‖x - d‖ ^ 2) / √(1 + 1 / q * a) ^ 3)) = M q / √(1 + 1 / q * a) ^ 3 * (rexp (-p * ‖x - c‖ ^ 2) * rexp (-(a / (1 + 1 / q * a)) * ‖x - d‖ ^ 2)) -/ ring
 --> ⊢ M q / √(1 + 1 / q * a) ^ 3 * O p (a / (1 + 1 / q * a)) ‖c - d‖ = …
 · unfold O Numerics.ker
   --> ⊢ M q / √(1 + 1 / q * a) ^ 3 * (M p * (rexp (-(a / (1 + 1 / q * a) / (1 + 1 / p * (a / (1 + 1 / q * a)))) * ‖c - d‖ ^ 2) / √(1 + 1 / p * (a / (1 + 1 / q * a))) ^ 3)) = M p * M q * (rexp (-(a / (1 + (1 / p + 1 / q) * a)) * ‖c - d‖ ^ 2) / √(1 + (1 / p + 1 / q) * a) ^ 3)
   rw [show 1+(1/p+1/q)*a=(1+1/q*a)*(1+1/p*(a/(1+1/q*a))) by field_simp;ring,sqrt_mul (by positivity),div_div a];/-> ⊢ M q / √(1 + 1 / q * a) ^ 3 * (M p * (rexp (-(a / ((1 + 1 / q * a) * (1 + 1 / p * (a / (1 + 1 / q * a))))) * ‖c - d‖ ^ 2) / …)) = M p * M q * (rexp (-(a / ((1 + 1 / q * a) * (1 + 1 / p * (a / (1 + 1 / q * a))))) * ‖c - d‖ ^ 2) / (√(1 + 1 / q * a) * √(1 + 1 / p * (a / (1 + 1 / q * a)))) ^ 3) -/ ring
end
abbrev X:=Fin 19→Space
def ee (i:Fin 19) (k:Fin 3):X:=Pi.single i (EuclideanSpace.single k 1)
def kin (f:X→ℝ) (x:X):=∑i,∑k,fderiv ℝ f x (ee i k)^2/2
def C (a:ℕ):Space:=if a=0 then !₂[0,0,1.183] else !₂[0,0,-2.564]
lemma Cd {a b:ℕ} (h:a<2) (k:b<2):‖C a-C b‖=dd a b:=by
 rw [←sq_eq_sq₀ (norm_nonneg _) (by unfold dd;split_ifs <;> norm_num),EuclideanSpace.norm_sq_eq]
 --> ⊢ ∑ i, ‖(C a - C b).ofLp i‖ ^ 2 = dd a b ^ 2
 interval_cases a <;> interval_cases b <;> simp [C,dd,Fin.sum_univ_three] <;> norm_num
def V (x:X):ℝ:=∑i,((∑j∈Finset.Iio i,1/‖x i-x j‖)-(13*(1/‖x i-C 0‖)+6*(1/‖x i-C 1‖)))+78/3.747
lemma vec {α} (a:α) (i:Fin 19):![a,a,a,a,a,a,a,a,a,a,a,a,a,a,a,a,a,a,a] i=a:=by fin_cases i <;> rfl
lemma en (f):particles.energy f=∫x,kin f x+V x*f x^2:=by
 have:=Cd (a:=0) (b:=1) (by simp) (by simp)
 --> this : ‖C 0 - C 1‖ = dd 0 1
 simp [C,dd] at this
 --> this : ‖!₂[0, 0, 1.183] - !₂[0, 0, -2.564]‖ = 3.747
 simp only [Particles.energy,particles,moving,kinetic,vec,kin,V,ee]
 congr 1;ext x;congr 2
 --> x : Fin 19 → Space
 --> ⊢ (fun x_1 => ∑ x_2, (fderiv ℝ f x) (Pi.single x_1 (EuclideanSpace.single x_2 1)) ^ 2 / (2 * 1)) = fun i => ∑ k, (fderiv ℝ f x) (Pi.single i (EuclideanSpace.single k 1)) ^ 2 / 2
 · simp
 --> x : Fin 19 → Space
 --> ⊢ ∑ x_1, (∑ x_2 < x_1, -1 * -1 / ‖x x_1 - x x_2‖ + (List.map (fun n => -1 * n.1 / ‖x x_1 - n.2‖) nuclei).sum) + nuclearRepulsion nuclei = ∑ i, (∑ j < i, 1 / ‖x i - x j‖ - (13 * (1 / ‖x i - C 0‖) + 6 * (1 / ‖x i - C 1‖))) + 78 / 3.747
 · congr 1
   --> ⊢ ∑ x_1, (∑ x_2 < x_1, -1 * -1 / ‖x x_1 - x x_2‖ + (List.map (fun n => -1 * n.1 / ‖x x_1 - n.2‖) nuclei).sum) = ∑ i, (∑ j < i, 1 / ‖x i - x j‖ - (13 * (1 / ‖x i - C 0‖) + 6 * (1 / ‖x i - C 1‖)))
   · refine Finset.sum_congr rfl fun i _=>?_
     --> i : Fin 19;  x✝ : i ∈ Finset.univ
     --> ⊢ ∑ x_1 < i, -1 * -1 / ‖x i - x x_1‖ + (List.map (fun n => -1 * n.1 / ‖x i - n.2‖) nuclei).sum = ∑ j < i, 1 / ‖x i - x j‖ - …
     simp [nuclei,C];/-> ⊢ ∑ x_1 < i, ‖x i - x x_1‖⁻¹ + (-13 / ‖x i - !₂[0, 0, 1.183]‖ + -6 / ‖x i - !₂[0, 0, -2.564]‖) = ∑ x_1 < i, ‖x i - x x_1‖⁻¹ - (13 * ‖x i - !₂[0, 0, 1.183]‖⁻¹ + 6 * ‖x i - !₂[0, 0, -2.564]‖⁻¹) -/ ring
   --> ⊢ nuclearRepulsion nuclei = 78 / 3.747
   · simp [nuclei,nuclearRepulsion,this];/-> ⊢ 13 * 6 / 3.747 = 78 / 3.747 -/ norm_num
@[fun_prop] lemma Vm:Measurable V:=by unfold V;/-> ⊢ Measurable fun x => ∑ i, (∑ j < i, 1 / ‖x i - x j‖ - (13 * (1 / ‖x i - C 0‖) + 6 * (1 / ‖x i - C 1‖))) + 78 / 3.747 -/ fun_prop
lemma line {f:X→ℝ} (h:ContDiff ℝ (⊤:ℕ∞) f) (x v):HasDerivAt (fun t:ℝ=>f (x+t•v)) (fderiv ℝ f x v) 0:=(h.differentiable (by simp) x).hasFDerivAt.hasLineDerivAt v
lemma dn (x c:Space) (k):HasDerivAt (fun t:ℝ=>‖x+t•EuclideanSpace.single k 1-c‖^2) (2*(x-c) k) 0:=by
 refine ((((hasDerivAt_id' (0:ℝ)).smul_const (EuclideanSpace.single k (1:ℝ))).const_add x).sub_const c).norm_sq.congr_deriv ?_
 simp [EuclideanSpace.inner_single_right]
lemma ns (x:Space):∑k,x k^2=‖x‖^2:=by simp [EuclideanSpace.norm_sq_eq]
def orb (a x):=(∑i∈range 16,oc a i*G (oe a i) (C a) x)/√(nn a)
def od (a x):=(∑i∈range 16,(-2*oe a i*oc a i)*G (oe a i) (C a) x)/√(nn a)
@[fun_prop] lemma os (a):ContDiff ℝ (⊤:ℕ∞) (orb a):=by unfold orb;fun_prop
@[fun_prop] lemma om (a):Measurable (orb a):=(os a).continuous.measurable
lemma oD (a x k):HasDerivAt (fun t:ℝ=>orb a (x+t•EuclideanSpace.single k 1)) (od a x*(x-C a) k) 0:=by
 refine ((HasDerivAt.fun_sum (u:=range 16) fun i _=>((dn x (C a) k).const_mul (-oe a i)).exp.const_mul (oc a i)).div_const √(nn a)).congr_deriv ?_
 --> ⊢ (∑ i ∈ range 16, oc a i * (rexp (-oe a i * ‖x + 0 • EuclideanSpace.single k 1 - C a‖ ^ 2) * (-oe a i * (2 * (x - C a).ofLp k)))) / √(nn a) = od a x * (x - C a).ofLp k
 simp only [od,G,Finset.sum_div,Finset.sum_mul,zero_smul,add_zero]
 --> ⊢ ∑ i ∈ range 16, oc a i * (rexp (-oe a i * ‖x - C a‖ ^ 2) * (-oe a i * (2 * (x - C a).ofLp k))) / √(nn a) = ∑ i ∈ range 16, -2 * oe a i * oc a i * rexp (-oe a i * ‖x - C a‖ ^ 2) / √(nn a) * (x - C a).ofLp k
 exact Finset.sum_congr rfl fun _ _=>by ring
lemma mr {i n:ℕ} (h:i∈range n):i< n:=Finset.mem_range.1 h
lemma st (i):site i<2:=by unfold site;/-> ⊢ (if i < 13 then 0 else 1) < 2 -/ split_ifs <;> simp
macro "sm":tactic=>`(tactic|refine Finset.sum_congr rfl fun _ _=>?_)
def pm (a:ℕ):Measure Space:=volume.withDensity fun x=>.ofReal (orb a x^2)
def ps (x:X):=∏i:Fin 19,orb (site i) (x i)
@[fun_prop] lemma pss:ContDiff ℝ (⊤:ℕ∞) ps:=contDiff_prod fun i _=>by fun_prop
section
variable (F:Facts) {a b:ℕ}
include F
lemma sqs (h:a<2) (c:ℕ→ℝ) (x):((∑i∈range 16,c i*G (oe a i) (C a) x)/√(nn a))^2=∑i∈range 16,∑j∈range 16,c i*c j/nn a*G (oe a i+oe a j) (C a) x:=by
 rw [div_pow,sq_sqrt (F.2.1 a h).le,sq,Finset.sum_mul_sum];simp only [Finset.sum_div];sm;sm
 --> x✝² : x✝³ ∈ range 16;  x✝ : x✝¹ ∈ range 16
 --> ⊢ c x✝³ * G (oe a x✝³) (C a) x * (c x✝¹ * G (oe a x✝¹) (C a) x) / nn a = c x✝³ * c x✝¹ / nn a * G (oe a x✝³ + oe a x✝¹) (C a) x
 simp only [G,neg_add,add_mul,exp_add];/-> ⊢ c x✝³ * rexp (-oe a x✝³ * ‖x - C a‖ ^ 2) * (c x✝¹ * rexp (-oe a x✝¹ * ‖x - C a‖ ^ 2)) / nn a = c x✝³ * c x✝¹ / nn a * (rexp (-oe a x✝³ * ‖x - C a‖ ^ 2) * rexp (-oe a x✝¹ * ‖x - C a‖ ^ 2)) -/ ring
lemma pp (h:a<2) {i j} (p:i∈range 16) (q:j∈range 16):0< oe a i+oe a j:=add_pos (F.1 a h i (mr p)) (F.1 a h j (mr q))
lemma o0 (h:a<2):HI volume (fun x=>orb a x^2) 1:=by
 refine (HI.sum _ fun i p=>HI.sum _ fun j q=>(G0 (pp F h p q) (C a)).mul (rc a i j)).c (fun x=>(sqs F h _ x).symm) ?_
 --> ⊢ ∑ i ∈ range 16, ∑ i_1 ∈ range 16, rc a i i_1 * M (oe a i + oe a i_1) = 1
 simp only [rc,div_mul_eq_mul_div,←Finset.sum_div];/-> ⊢ (∑ i ∈ range 16, ∑ i_1 ∈ range 16, oc a i * oc a i_1 * M (oe a i + oe a i_1)) / nn a = 1 -/ exact div_self (F.2.1 a h).ne'
lemma oT (h:a<2):HI volume (fun x=>od a x^2*(‖x-C a‖^2/2)) (TT a):=by
 refine (HI.sum _ fun i p=>HI.sum _ fun j q=>(G2 (pp F h p q) (C a)).mul (rc a i j*(2*oe a i*oe a j))).c (fun x=>?_) rfl
 --> x : Space
 --> ⊢ ∑ i ∈ range 16, ∑ i_1 ∈ range 16, rc a i i_1 * (2 * oe a i * oe a i_1) * (‖x - C a‖ ^ 2 * G (oe a i + oe a i_1) (C a) x) = od a x ^ 2 * (‖x - C a‖ ^ 2 / 2)
 rw [od,sqs F h];simp only [Finset.sum_mul,rc];sm;sm;/-> x✝² : x✝³ ∈ range 16;  x✝ : x✝¹ ∈ range 16  ⊢ oc a x✝³ * oc a x✝¹ / nn a * (2 * oe a x✝³ * oe a x✝¹) * (‖x - C a‖ ^ 2 * G (oe a x✝³ + oe a x✝¹) (C a) x) = -2 * oe a x✝³ * oc a x✝³ * (-2 * oe a x✝¹ * oc a x✝¹) / nn a * G (oe a x✝³ + oe a x✝¹) (C a) x * (‖x - C a‖ ^ 2 / 2) -/ ring
lemma oV (h:a<2) (k:b<2):HI (pm a) (fun x=>1/‖x-C b‖) (VV a b):=by
 refine (dens (by fun_prop) fun _=>sq_nonneg _).2 ?_
 --> ⊢ HI volume (fun x => orb a x ^ 2 * (1 / ‖x - C b‖)) (VV a b)
 refine (HI.sum _ fun i p=>HI.sum _ fun j q=>(GV (pp F h p q) (C a) (C b)).mul (rc a i j)).c (fun x=>?_) (by rw [Cd h k];/-> ⊢ ∑ i ∈ range 16, ∑ i_1 ∈ range 16, rc a i i_1 * (M (oe a i + oe a i_1) * J (1 / (oe a i + oe a i_1)) (dd a b)) = VV a b -/ rfl)
 --> x : Space
 --> ⊢ ∑ i ∈ range 16, ∑ i_1 ∈ range 16, rc a i i_1 * (G (oe a i + oe a i_1) (C a) x / ‖x - C b‖) = orb a x ^ 2 * (1 / ‖x - C b‖)
 rw [orb,sqs F h];simp only [Finset.sum_mul,rc];sm;sm;/-> x✝² : x✝³ ∈ range 16;  x✝ : x✝¹ ∈ range 16  ⊢ oc a x✝³ * oc a x✝¹ / nn a * (G (oe a x✝³ + oe a x✝¹) (C a) x / ‖x - C b‖) = oc a x✝³ * oc a x✝¹ / nn a * G (oe a x✝³ + oe a x✝¹) (C a) x * (1 / ‖x - C b‖) -/ ring
lemma oE (h:a<2) (k:b<2):HI ((pm a).prod (pm b)) (fun x=>1/‖x.1-x.2‖) (EE a b):=by
 rw [pm,pm,prod_withDensity (by fun_prop) (by fun_prop)]
 --> ⊢ HI ((volume.prod volume).withDensity fun z => ENNReal.ofReal (orb a z.1 ^ 2) * ENNReal.ofReal (orb b z.2 ^ 2)) (fun x => 1 / ‖x.1 - x.2‖) (EE a b)
 simp only [←ENNReal.ofReal_mul (sq_nonneg _)]
 --> ⊢ HI ((volume.prod volume).withDensity fun z => ENNReal.ofReal (orb a z.1 ^ 2 * orb b z.2 ^ 2)) (fun x => 1 / ‖x.1 - x.2‖) (EE a b)
 refine (dens (by fun_prop) fun _=>by positivity).2 ?_
 --> ⊢ HI (volume.prod volume) (fun x => orb a x.1 ^ 2 * orb b x.2 ^ 2 * (1 / ‖x.1 - x.2‖)) (EE a b)
 refine (HI.sum _ fun i p=>HI.sum _ fun j q=>(HI.sum _ fun l r=>HI.sum _ fun m s=>(GE2 (pp F h p q) (pp F k r s) (C a) (C b)).mul (rc b l m)).mul (rc a i j)).c (fun x=>?_) (by rw [Cd h k];/-> ⊢ ∑ i ∈ range 16, ∑ i_1 ∈ range 16, rc a i i_1 * ∑ i_2 ∈ range 16, ∑ i_3 ∈ range 16, rc b i_2 i_3 * JJ (oe a i + oe a i_1) (oe b i_2 + oe b i_3) (dd a b) = EE a b -/ rfl)
 --> x : Space × Space
 --> ⊢ ∑ i ∈ range 16, ∑ i_1 ∈ range 16, rc a i i_1 * ∑ i_2 ∈ range 16, ∑ i_3 ∈ range 16, rc b i_2 i_3 * (G (oe a i + oe a i_1) (C a) x.1 * G (oe b i_2 + oe b i_3) (C b) x.2 / ‖x.1 - x.2‖) = …
 rw [orb,sqs F h];simp only [Finset.sum_mul];sm;sm
 --> x✝² : x✝³ ∈ range 16;  x✝ : x✝¹ ∈ range 16
 --> ⊢ rc a x✝³ x✝¹ * ∑ i ∈ range 16, ∑ i_1 ∈ range 16, rc b i i_1 * (G (oe a x✝³ + oe a x✝¹) (C a) x.1 * G (oe b i + oe b i_1) (C b) x.2 / ‖x.1 - x.2‖) = oc a x✝³ * oc a x✝¹ / nn a * G (oe a x✝³ + oe a x✝¹) (C a) x.1 * orb b x.2 ^ 2 * (1 / ‖x.1 - x.2‖)
 rw [orb,sqs F k];simp only [Finset.sum_mul,Finset.mul_sum,rc];sm;sm;/-> x✝⁶ : x✝⁷ ∈ range 16;  x✝⁴ : x✝⁵ ∈ range 16  ⊢ oc a x✝⁷ * oc a x✝⁵ / nn a * (oc b x✝³ * oc b x✝¹ / nn b * (G (oe a x✝⁷ + oe a x✝⁵) (C a) x.1 * G (oe b x✝³ + oe b x✝¹) (C b) x.2 / ‖x.1 - x.2‖)) = oc a x✝⁷ * oc a x✝⁵ / nn a * G (oe a x✝⁷ + oe a x✝⁵) (C a) x.1 * (oc b x✝³ * oc b x✝¹ / nn b * G (oe b x✝³ + oe b x✝¹) (C b) x.2) * (1 / ‖x.1 - x.2‖) -/ ring
lemma pV:HI volume (fun x=>ps x^2) 1 ∧ HI volume (fun x=>V x*ps x^2) (Numerics.upper-∑i:Fin 19,TT (site i)):=by
 have ap (i s) (m:MeasurableSet s):pm (site i) s=.ofReal (∫x in s,orb (site i) x^2):=by
  rw [pm,withDensity_apply _ m,ofReal_integral_eq_lintegral_ofReal (o0 F (st i)).i.restrict (.of_forall fun _=>sq_nonneg _)]
 let m (i:Fin 19):=pm (site i)
 haveI pro (i):IsProbabilityMeasure (m i):=⟨by simp [m,ap,(o0 F (st i)).e]⟩
 have I:Integrable fun x=>ps x^2:=by
  simp only [ps,←Finset.prod_pow];/-> ⊢ Integrable (fun x => ∏ x_1, orb (site ↑x_1) (x x_1) ^ 2) volume -/ exact Integrable.fintype_prod fun i:Fin 19=>(o0 F (st i)).i
 have e:Measure.pi m=volume.withDensity fun x=>.ofReal (ps x^2):=by
  refine Measure.pi_eq fun s h=>?_
  --> s : Fin 19 → Set Space;  h : ∀ (i : Fin 19), MeasurableSet (s i)
  --> ⊢ (volume.withDensity fun x => ENNReal.ofReal (ps x ^ 2)) (Set.univ.pi s) = ∏ i, (m i) (s i)
  rw [withDensity_apply _ (.univ_pi h),←ofReal_integral_eq_lintegral_ofReal I.restrict (.of_forall fun _=>sq_nonneg _),volume_pi,Measure.restrict_pi_pi]
  --> ⊢ ENNReal.ofReal (∫ (x : X), ps x ^ 2 ∂Measure.pi fun i => volume.restrict (s i)) = ∏ i, (m i) (s i)
  simp only [ps,←Finset.prod_pow,m,ap _ _ (h _)]
  --> ⊢ ENNReal.ofReal (∫ (x : X), ∏ x_1, orb (site ↑x_1) (x x_1) ^ 2 ∂…) = ∏ x, ENNReal.ofReal (∫ (x_1 : Space) in s x, orb (site ↑x) x_1 ^ 2)
  rw [integral_fintype_prod_eq_prod (fun (i:Fin 19) x=>orb (site i) x^2),ENNReal.ofReal_prod_of_nonneg fun _ _=>by positivity]
 have c (r:ℝ):HI (Measure.pi m) (fun _=>r) r:=⟨integrable_const _,by simp⟩
 --> c : ∀ (r : ℝ), HI (Measure.pi m) (fun x => r) r
 have ev:=measurePreserving_eval m
 --> ev : ∀ (i : Fin 19), MeasurePreserving (Function.eval i) (Measure.pi m) (m i)
 have pr (i j:Fin 19) (h:i≠j):MeasurePreserving (fun x:X=>(x i,x j)) (.pi m) ((m i).prod (m j)):=by
  refine ⟨by fun_prop,?_⟩
  --> ⊢ Measure.map (fun x => (x i, x j)) (Measure.pi m) = (m i).prod (m j)
  rw [←(ev i).map_eq,←(ev j).map_eq]
  --> ⊢ … = (Measure.map (Function.eval i) (Measure.pi m)).prod (Measure.map (Function.eval j) (Measure.pi m))
  exact (ProbabilityTheory.indepFun_iff_map_prod_eq_prod_map_map (ev i).aemeasurable (ev j).aemeasurable).1 ((ProbabilityTheory.iIndepFun_pi (μ:=m) (X:=fun _=>id) fun _=>aemeasurable_id).indepFun h)
 have v:=(HI.sum .univ fun (i:Fin 19) _=>(HI.sum (.Iio i) fun j h=>(oE F (st i) (st j)).comp (pr i j (Finset.mem_Iio.1 h).ne')).sub ((((oV F (st i) two_pos).comp (ev i)).mul 13).add (((oV F (st i) one_lt_two).comp (ev i)).mul 6))).add (c (78/3.747))
 --> v : HI (Measure.pi m) (fun x => ∑ i, (∑ i_1 < i, 1 / ‖(x i, x i_1).1 - (x i, x i_1).2‖ - (13 * (1 / ‖Function.eval i x - C 0‖) + 6 * (1 / ‖Function.eval i x - C 1‖))) + 78 / 3.747) (∑ i, (∑ i_1 < i, EE (site ↑i) (site ↑i_1) - (13 * VV (site ↑i) 0 + 6 * VV (site ↑i) 1)) + 78 / 3.747)
 have o:=c 1
 --> o : HI (Measure.pi m) (fun x => 1) 1
 rw [e,dens (pss.continuous.measurable.pow_const 2) fun _=>sq_nonneg _] at v o
 --> v : HI volume (fun x => ps x ^ 2 * (… + 78 / 3.747)) …;  o : HI volume (fun x => ps x ^ 2 * 1) 1
 refine ⟨by simpa using o,v.c (fun x=>mul_comm _ _) ?_⟩
 --> ⊢ ∑ i, (∑ i_1 < i, EE (site ↑i) (site ↑i_1) - (13 * VV (site ↑i) 0 + 6 * VV (site ↑i) 1)) + 78 / 3.747 = Numerics.upper - ∑ i, TT (site ↑i)
 simp only [Numerics.upper,Finset.sum_range,add_sub_cancel_left]
 --> ⊢ … = ∑ i, ((∑ i_1, if ↑i_1 < ↑i then EE (site ↑i) (site ↑i_1) else 0) - (13 * VV (site ↑i) 0 + 6 * VV (site ↑i) 1)) + 78 / 3.747
 refine congrArg₂ _ ?_ rfl
 --> ⊢ ∑ i, (∑ i_1 < i, EE (site ↑i) (site ↑i_1) - (13 * VV (site ↑i) 0 + 6 * VV (site ↑i) 1)) = ∑ i, ((∑ i_1, if ↑i_1 < ↑i then EE (site ↑i) (site ↑i_1) else 0) - (13 * VV (site ↑i) 0 + 6 * VV (site ↑i) 1))
 sm
 --> x✝¹ : Fin 19;  x✝ : x✝¹ ∈ Finset.univ
 --> ⊢ ∑ i < x✝¹, EE (site ↑x✝¹) (site ↑i) - (13 * VV (site ↑x✝¹) 0 + 6 * VV (site ↑x✝¹) 1) = (∑ i, if ↑i < ↑x✝¹ then EE (site ↑x✝¹) (site ↑i) else 0) - (13 * VV (site ↑x✝¹) 0 + 6 * VV (site ↑x✝¹) 1)
 refine congrArg₂ _ ?_ rfl
 --> ⊢ ∑ i < x✝¹, EE (site ↑x✝¹) (site ↑i) = ∑ i, if ↑i < ↑x✝¹ then EE (site ↑x✝¹) (site ↑i) else 0
 rw [←Finset.filter_gt_eq_Iio,Finset.sum_filter]
 --> ⊢ (∑ a, if a < x✝¹ then EE (site ↑x✝¹) (site ↑a) else 0) = …
 exact Finset.sum_congr rfl fun _ _=>if_congr Iff.rfl rfl rfl
lemma pT:HI volume (kin ps) (∑i:Fin 19,TT (site i)):=by
 refine HI.sum _ fun i _=>?_
 --> i : Fin 19;  x✝ : i ∈ Finset.univ
 --> ⊢ HI volume (fun x => ∑ k, (fderiv ℝ ps x) (ee i k) ^ 2 / 2) (TT (site ↑i))
 let f (j:Fin 19) (x):=if j=i then od (site i) x^2*(‖x-C (site i)‖^2/2) else orb (site j) x^2
 have h (j):HI volume (f j) (if j=i then TT (site i) else 1):=by
  unfold f;split_ifs;/-> h✝ : j = i  ⊢ HI volume (fun x => od (site ↑i) x ^ 2 * (‖x - C (site ↑i)‖ ^ 2 / 2)) (TT (site ↑i)) -/ exacts [oT F (st _),o0 F (st _)]
 have H:HI volume (fun x:X=>∏j,f j (x j)) _:=⟨Integrable.fintype_prod fun j=>(h j).i,integral_fintype_prod_eq_prod f⟩
 --> H : HI volume (fun x => ∏ j, f j (x j)) (∏ i, ∫ (x : Space), f i x)
 refine H.c (fun x=>?_) (by simp [(h _).e])
 --> x : X  ⊢ ∏ j, f j (x j) = ∑ k, (fderiv ℝ ps x) (ee i k) ^ 2 / 2
 let P:=∏j∈Finset.univ.erase i,orb (site j) (x j)
 have d (k):fderiv ℝ ps x (ee i k)=od (site i) (x i)*(x i-C (site i)) k*P:=by
  refine (line pss x _).unique (((oD _ _ k).mul_const P).congr_of_eventuallyEq (.of_forall fun t=>?_))
  --> t : ℝ
  --> ⊢ (fun t => ps (x + t • ee i k)) t = (fun y => orb (site ↑i) (x i + y • EuclideanSpace.single k 1) * P) t
  dsimp only [ps];rw [←Finset.mul_prod_erase _ _ (Finset.mem_univ i)]
  --> ⊢ orb (site ↑i) ((x + t • ee i k) i) * ∏ x_1 ∈ Finset.univ.erase i, orb (site ↑x_1) ((x + t • ee i k) x_1) = orb (site ↑i) (x i + t • EuclideanSpace.single k 1) * P
  exact congrArg₂ _ (by simp [ee]) (Finset.prod_congr rfl fun j h=>by simp [ee,Finset.ne_of_mem_erase h])
 have e:∏j∈Finset.univ.erase i,f j (x j)=P^2:=by
  rw [←Finset.prod_pow];/-> ⊢ ∏ j ∈ Finset.univ.erase i, f j (x j) = ∏ x_1 ∈ Finset.univ.erase i, orb (site ↑x_1) (x x_1) ^ 2 -/ exact Finset.prod_congr rfl fun j h=>if_neg (Finset.ne_of_mem_erase h)
 rw [←Finset.mul_prod_erase _ _ (Finset.mem_univ i),e]
 --> ⊢ f i (x i) * P ^ 2 = ∑ k, (fderiv ℝ ps x) (ee i k) ^ 2 / 2
 simp only [d,f,if_true,←ns,Fin.sum_univ_three];/-> ⊢ od (site ↑i) (x i) ^ 2 * (((x i - C (site ↑i)).ofLp 0 ^ 2 + (x i - C (site ↑i)).ofLp 1 ^ 2 + (x i - C (site ↑i)).ofLp 2 ^ 2) / 2) * P ^ 2 = (od (site ↑i) (x i) * (x i - C (site ↑i)).ofLp 0 * P) ^ 2 / 2 + (od (site ↑i) (x i) * (x i - C (site ↑i)).ofLp 1 * P) ^ 2 / 2 + (od (site ↑i) (x i) * (x i - C (site ↑i)).ofLp 2 * P) ^ 2 / 2 -/ ring
end
section
variable {f:X→ℝ}
lemma ci (c:HasCompactSupport f) {g:X→ℝ} (h:Continuous g) (z:∀x,f x=0→ g x=0):Integrable g:=h.integrable_of_hasCompactSupport (c.mono fun x=>mt (z x))
lemma dc (s:ContDiff ℝ (⊤:ℕ∞) f) (v):Continuous fun x=>fderiv ℝ f x v:=(s.continuous_fderiv (by simp)).clm_apply continuous_const
lemma ki (s:ContDiff ℝ (⊤:ℕ∞) f) (c:HasCompactSupport f):Integrable (kin f):=
 integrable_finset_sum _ fun i _=>integrable_finset_sum _ fun k _=>ci (c.fderiv_apply ℝ (ee i k)) (((dc s _).pow 2).div_const 2) (by simp)
lemma k0 (x):0≤ kin f x:=by unfold kin;/-> ⊢ 0 ≤ ∑ i, ∑ k, (fderiv ℝ f x) (ee i k) ^ 2 / 2 -/ positivity
lemma Vi (s:Continuous f) (c:HasCompactSupport f) (I:Integrable fun x=>V x*ps x^2) (p:∀x,ps x≠0):Integrable fun x=>V x*f x^2:=by
 have k:Continuous fun x=>(f x/ps x)^2:=(s.div pss.continuous p).pow 2
 obtain ⟨B,h⟩:=k.bounded_above_of_compact_support (c.mono fun x=>mt fun h=>by simp [h])
 --> B : ℝ;  h : ∀ (x : X), ‖(f x / ps x) ^ 2‖ ≤ B
 refine (I.mul_bdd k.aestronglyMeasurable (.of_forall h)).congr (.of_forall fun x=>?_)
 --> x : X  ⊢ (fun x => V x * ps x ^ 2 * (f x / ps x) ^ 2) x = (fun x => V x * f x ^ 2) x
 have:=p x
 --> this : ps x ≠ 0
 dsimp only;/-> ⊢ V x * ps x ^ 2 * (f x / ps x) ^ 2 = V x * f x ^ 2 -/ field_simp
lemma vari (B:BddBelow (particles.energy '' {f|particles.IsState f})) (s:ContDiff ℝ (⊤:ℕ∞) f) (c:HasCompactSupport f) (y:∀(σ:Equiv.Perm (Fin 19)) x,f (x∘σ)=f x) (p:0<∫x,f x^2):quantity*(∫x,f x^2)≤∫x,kin f x+V x*f x^2:=by
 obtain ⟨a,h⟩:∃a:ℝ,a^2=(∫x,f x^2)⁻¹:=⟨_,sq_sqrt (by positivity)⟩
 rw [←le_div_iff₀ p]
 --> ⊢ quantity ≤ (∫ (x : X), kin f x + V x * f x ^ 2) / ∫ (x : X), f x ^ 2
 refine csInf_le B ⟨fun x=>a*f x,⟨by fun_prop,c.mul_left,?_,?_⟩,?_⟩
 --> ⊢ particles.Allowed fun x => a * f x
 · intro i j _ _ x;simp only [vec,y];/-> i j : Fin 19;  a✝¹ : i ≠ j;  a✝ : ![0, 0, 0, 0, 0, 0, 0, 0, 0, 0, 0, 0, 0, 0, 0, 0, 0, 0, 0] i = ![0, 0, 0, 0, 0, 0, 0, 0, 0, 0, 0, 0, 0, 0, 0, 0, 0, 0, 0] j;  x : Fin 19 → Space  ⊢ a * f x = if 0 ∈ [0] then a * f x else -(a * f x) -/ simp
 --> ⊢ ∫ (x : Fin 19 → Space), (fun x => a * f x) x ^ 2 = 1
 · simp only [mul_pow,integral_const_mul,h,inv_mul_cancel₀ p.ne']
 --> ⊢ (particles.energy fun x => a * f x) = (∫ (x : X), kin f x + V x * f x ^ 2) / ∫ (x : X), f x ^ 2
 · rw [en,div_eq_inv_mul,←h,←integral_const_mul];congr 1;ext x
   --> x : X  ⊢ kin (fun x => a * f x) x + V x * (a * f x) ^ 2 = a ^ 2 * (kin f x + V x * f x ^ 2)
   simp only [kin,fderiv_const_mul (s.differentiable (by simp) x),mul_add,Finset.mul_sum]
   --> ⊢ ∑ x_1, ∑ x_2, (a • fderiv ℝ f x) (ee x_1 x_2) ^ 2 / 2 + V x * (a * f x) ^ 2 = ∑ x_1, ∑ i, a ^ 2 * ((fderiv ℝ f x) (ee x_1 i) ^ 2 / 2) + a ^ 2 * (V x * f x ^ 2)
   refine congrArg₂ _ ?_ (by ring)
   --> ⊢ ∑ x_1, ∑ x_2, (a • fderiv ℝ f x) (ee x_1 x_2) ^ 2 / 2 = ∑ x_1, ∑ i, a ^ 2 * ((fderiv ℝ f x) (ee x_1 i) ^ 2 / 2)
   sm;sm;simp;/-> x✝³ : Fin 19;  x✝² : x✝³ ∈ Finset.univ;  x✝¹ : Fin 3;  x✝ : x✝¹ ∈ Finset.univ  ⊢ (a * (fderiv ℝ f x) (ee x✝³ x✝¹)) ^ 2 / 2 = a ^ 2 * ((fderiv ℝ f x) (ee x✝³ x✝¹) ^ 2 / 2) -/ ring
lemma cut (B:BddBelow (particles.energy '' {f|particles.IsState f})) (s:ContDiff ℝ (⊤:ℕ∞) f) (y:∀(σ:Equiv.Perm (Fin 19)) x,f (x∘σ)=f x) {n v t:ℝ} {T:X→ℝ} (p:0< n) (N:HI volume (fun x=>f x^2) n) (W:HI volume (fun x=>V x*f x^2) v) (K:HI volume T t) (l:∀x,kin f x≤T x):quantity*n≤1.00001*t+v:=by
 obtain ⟨b,bs,bc,b0,sy⟩:∃b:X→ℝ,ContDiff ℝ (⊤:ℕ∞) b∧HasCompactSupport b∧b 0=1∧∀(σ:Equiv.Perm (Fin 19)) x,b (x∘σ)=b x:=by
  let u:ContDiffBump (0:Space):=⟨1,2,one_pos,one_lt_two⟩
  refine ⟨fun x=>∏i,u (x i),contDiff_prod fun i _=>u.contDiff.comp (by fun_prop),.intro (isCompact_univ_pi fun _=>u.hasCompactSupport) fun x h=>?_,Finset.prod_eq_one fun _ _=>u.one_of_mem_closedBall (by simp [u]),fun σ x=>Equiv.prod_comp σ fun i=>u (x i)⟩
  --> x : X;  h : x ∉ Set.univ.pi fun x => tsupport ↑u  ⊢ ∏ i, ↑u (x i) = 0
  obtain ⟨i,h⟩:=not_forall.1 (mt Set.mem_univ_pi.2 h)
  --> i : Fin 19;  h : x i ∉ tsupport ↑u
  exact Finset.prod_eq_zero (Finset.mem_univ i) (image_eq_zero_of_notMem_tsupport h)
 have L {g h:X→ℝ} {w} (H:HI volume h w) (k:Continuous g) (c:HasCompactSupport g):(∀e:ℝ,Integrable fun x=>g (e•x)*h x)∧Tendsto (fun e:ℝ=>∫x,g (e•x)*h x) (𝓝[>]0) (𝓝 (g 0*w)):=by
  obtain ⟨B,hb⟩:=k.bounded_above_of_compact_support c
  --> B : ℝ;  hb : ∀ (x : X), ‖g x‖ ≤ B
  have i (e:ℝ):Integrable fun x=>g (e•x)*h x:=H.i.bdd_mul (Continuous.aestronglyMeasurable (by fun_prop)) (.of_forall fun x=>hb _)
  have:Continuous fun e:ℝ=>∫x,g (e•x)*h x:=continuous_of_dominated (fun e=>(i e).1) (fun e=>.of_forall fun x=>by rw [norm_mul];gcongr;exact hb _) (H.i.norm.const_mul B) (.of_forall fun x=>by fun_prop)
  exact ⟨i,(this.tendsto' 0 _ (by simp [integral_const_mul,H.e])).mono_left nhdsWithin_le_nhds⟩
 have c2:HasCompactSupport fun x=>b x^2:=bc.mono (by intro x;/-> x : X  ⊢ (x ∈ Function.support fun x => b x ^ 2) → x ∈ Function.support b -/ simp)
 have s2:Continuous fun x=>b x^2:=bs.continuous.pow 2
 have n1:=L N s2 c2
 --> n1 : (∀ (e : ℝ), Integrable (fun x => b (e • x) ^ 2 * f x ^ 2) volume) ∧ Tendsto (fun e => ∫ (x : X), b (e • x) ^ 2 * f x ^ 2) (𝓝[>] 0) (𝓝 (b 0 ^ 2 * n))
 have v1:=L W s2 c2
 --> v1 : (∀ (e : ℝ), Integrable (fun x => b (e • x) ^ 2 * (V x * f x ^ 2)) volume) ∧ Tendsto (fun e => ∫ (x : X), b (e • x) ^ 2 * (V x * f x ^ 2)) (𝓝[>] 0) (𝓝 (b 0 ^ 2 * v))
 have t1:=L K s2 c2
 --> t1 : (∀ (e : ℝ), Integrable (fun x => b (e • x) ^ 2 * T x) volume) ∧ Tendsto (fun e => ∫ (x : X), b (e • x) ^ 2 * T x) (𝓝[>] 0) (𝓝 (b 0 ^ 2 * t))
 have r1:=L (g:=kin b) N (continuous_finset_sum _ fun i _=>continuous_finset_sum _ fun k _=>((dc bs _).pow 2).div_const 2) ((bc.fderiv ℝ).mono fun x=>mt fun h=>by simp [kin,h])
 --> r1 : (∀ (e : ℝ), Integrable (fun x => kin b (e • x) * f x ^ 2) volume) ∧ Tendsto (fun e => ∫ (x : X), kin b (e • x) * f x ^ 2) (𝓝[>] 0) (𝓝 (kin b 0 * n))
 have z:Tendsto (fun e:ℝ=>100001*e^2) (𝓝[>]0) (𝓝 0):=(Continuous.tendsto' (by fun_prop) 0 _ (by simp)).mono_left nhdsWithin_le_nhds
 refine le_trans (by simp [b0]) ((le_of_tendsto_of_tendsto (n1.2.const_mul quantity) (((t1.2.const_mul 1.00001).add (z.mul r1.2)).add v1.2) ?_).trans (by simp [b0]))
 --> ⊢ (fun x => quantity * ∫ (x_1 : X), b (x • x_1) ^ 2 * f x_1 ^ 2) ≤ᶠ[𝓝[>] 0] fun x => ((1.00001 * ∫ (x_1 : X), b (x • x_1) ^ 2 * T x_1) + 100001 * x ^ 2 * ∫ (x_1 : X), kin b (x • x_1) * f x_1 ^ 2) + ∫ (x_1 : X), b (x • x_1) ^ 2 * (V x_1 * f x_1 ^ 2)
 filter_upwards [self_mem_nhdsWithin,n1.2.eventually (lt_mem_nhds (a:=0) (by simpa [b0]))] with e he hn
 --> e : ℝ;  he : e ∈ Set.Ioi 0;  hn : 0 < ∫ (x : X), b (e • x) ^ 2 * f x ^ 2
 --> ⊢ quantity * ∫ (x : X), b (e • x) ^ 2 * f x ^ 2 ≤ ((1.00001 * ∫ (x : X), b (e • x) ^ 2 * T x) + 100001 * e ^ 2 * ∫ (x : X), kin b (e • x) * f x ^ 2) + ∫ (x : X), b (e • x) ^ 2 * (V x * f x ^ 2)
 have S:ContDiff ℝ (⊤:ℕ∞) fun x=>b (e•x)*f x:=by fun_prop
 have c:HasCompactSupport fun x=>b (e•x)*f x:=(bc.comp_smul (ne_of_gt he)).mul_right
 have a:=vari B S c (fun σ x=>congrArg₂ _ (sy σ (e•x)) (y σ x)) (by simpa only [mul_pow] using hn)
 --> a : quantity * ∫ (x : X), (b (e • x) * f x) ^ 2 ≤ ∫ (x : X), kin (fun x => b (e • x) * f x) x + V x * (b (e • x) * f x) ^ 2
 simp only [mul_pow,mul_left_comm (V _)] at a
 --> a : quantity * ∫ (x : X), b (e • x) ^ 2 * f x ^ 2 ≤ ∫ (x : X), kin (fun x => b (e • x) * f x) x + b (e • x) ^ 2 * (V x * f x ^ 2)
 have H:=(((HI.mk (t1.1 e) rfl).mul 1.00001).add ((HI.mk (r1.1 e) rfl).mul (100001*e^2))).add ⟨v1.1 e,rfl⟩
 --> H : HI volume (fun x => 1.00001 * (b (e • x) ^ 2 * T x) + 100001 * e ^ 2 * (kin b (e • x) * f x ^ 2) + b (e • x) ^ 2 * (V x * f x ^ 2)) (1.00001 * ∫ (x : X), b (e • x) ^ 2 * T x ∂volume + 100001 * e ^ 2 * ∫ (x : X), kin b (e • x) * f x ^ 2 ∂volume + ∫ (x : X), b (e • x) ^ 2 * (V x * f x ^ 2) ∂volume)
 refine a.trans ((integral_mono ((ki S c).add (v1.1 e)) H.i fun x=>add_le_add ?_ le_rfl).trans H.e.le)
 --> x : X
 --> ⊢ kin (fun x => b (e • x) * f x) x ≤ 1.00001 * (b (e • x) ^ 2 * T x) + 100001 * e ^ 2 * (kin b (e • x) * f x ^ 2)
 refine le_trans (b:=1.00001*(b (e•x)^2*kin f x)+100001*e^2*(kin b (e•x)*f x^2)) ?_ (by gcongr;/-> ⊢ kin f x ≤ T x -/ exact l x)
 --> ⊢ kin (fun x => b (e • x) * f x) x ≤ 1.00001 * (b (e • x) ^ 2 * kin f x) + …
 simp only [kin,Finset.mul_sum,Finset.sum_mul,←Finset.sum_add_distrib]
 --> ⊢ ∑ i, ∑ k, (fderiv ℝ (fun x => b (e • x) * f x) x) (ee i k) ^ 2 / 2 ≤ ∑ x_1, ∑ x_2, (1.00001 * (b (e • x) ^ 2 * ((fderiv ℝ f x) (ee x_1 x_2) ^ 2 / 2)) + 100001 * e ^ 2 * ((fderiv ℝ b (e • x)) (ee x_1 x_2) ^ 2 / 2 * f x ^ 2))
 gcongr 2 with i _ k _
 --> i : Fin 19;  a✝¹ : i ∈ Finset.univ;  k : Fin 3;  a✝ : k ∈ Finset.univ
 --> ⊢ … ≤ 1.00001 * (b (e • x) ^ 2 * ((fderiv ℝ f x) (ee i k) ^ 2 / 2)) + 100001 * e ^ 2 * ((fderiv ℝ b (e • x)) (ee i k) ^ 2 / 2 * f x ^ 2)
 have d:=(line bs (e•x) (e•ee i k)).fun_mul (line s x (ee i k))
 --> d : HasDerivAt (fun i_1 => b (e • x + i_1 • e • ee i k) * f (x + i_1 • ee i k)) ((fderiv ℝ b (e • x)) (e • ee i k) * f (x + 0 • ee i k) + b (e • x + 0 • e • ee i k) * (fderiv ℝ f x) (ee i k)) 0
 rw [(line S x (ee i k)).unique (d.congr_of_eventuallyEq (.of_forall fun t=>by simp only [smul_add,smul_comm e t]))]
 --> ⊢ ((fderiv ℝ b (e • x)) (e • ee i k) * f (x + 0 • ee i k) + b (e • x + 0 • e • ee i k) * (fderiv ℝ f x) (ee i k)) ^ 2 / 2 ≤ …
 simp only [zero_smul,add_zero,map_smul,smul_eq_mul]
 --> ⊢ (e * (fderiv ℝ b (e • x)) (ee i k) * f x + b (e • x) * (fderiv ℝ f x) (ee i k)) ^ 2 / 2 ≤ …
 nlinarith only [sq_nonneg (b (e•x)*fderiv ℝ f x (ee i k)-100000*e*fderiv ℝ b (e•x) (ee i k)*f x)]
end
lemma up (F:Facts) (B:BddBelow (particles.energy '' {f|particles.IsState f})) (p:∀x,ps x≠0) [Fintype (Equiv.Perm (Fin 19))]:quantity≤Numerics.upper+0.00001*∑i:Fin 19,TT (site i):=by
 let S (x:X):=∑σ:Equiv.Perm (Fin 19),ps (x∘σ)^2
 have sp (x):0<S x:=Finset.sum_pos (fun _ _=>sq_pos_iff.2 (p _)) Finset.univ_nonempty
 have s:ContDiff ℝ (⊤:ℕ∞) fun x=>√(S x):=ContDiff.sqrt (by unfold S Function.comp;fun_prop) fun x=>(sp x).ne'
 let n:ℝ:=Fintype.card (Equiv.Perm (Fin 19))
 have np:0< n:=Nat.cast_pos.2 Fintype.card_pos
 have L {f:X→ℝ} {v} (h:HI volume f v):HI volume (fun x:X=>∑σ:Equiv.Perm (Fin 19),f (x∘σ)) (n*v):=
  (HI.sum .univ fun (σ:Equiv.Perm (Fin 19)) _=>h.comp (volume_measurePreserving_piCongrLeft (fun _=>Space) σ).symm).c (fun _=>rfl) (by simp [n])
 have vs (σ:Equiv.Perm (Fin 19)) (x:X):V (x∘σ)=V x:=by
  have t (x:X):=tri (fun i j=>1/‖x i-x j‖) fun i j=>by rw [norm_sub_rev]
  --> t : ∀ (x : X), ∑ i, ∑ j < i, 1 / ‖x i - x j‖ = (∑ i, ∑ j, 1 / ‖x i - x j‖ - ∑ i, 1 / ‖x i - x i‖) / 2
  simp only [V,Finset.sum_sub_distrib,t]
  --> ⊢ (∑ i, ∑ j, 1 / ‖(x ∘ ⇑σ) i - (x ∘ ⇑σ) j‖ - ∑ i, 1 / ‖(x ∘ ⇑σ) i - (x ∘ ⇑σ) i‖) / 2 - ∑ x_1, (13 * (1 / ‖(x ∘ ⇑σ) x_1 - C 0‖) + 6 * (1 / ‖(x ∘ ⇑σ) x_1 - C 1‖)) + 78 / 3.747 = (∑ i, ∑ j, 1 / ‖x i - x j‖ - ∑ i, 1 / ‖x i - x i‖) / 2 - ∑ x_1, (13 * (1 / ‖x x_1 - C 0‖) + 6 * (1 / ‖x x_1 - C 1‖)) + 78 / 3.747
  simp only [Function.comp,sub_self,fun y=>Equiv.sum_comp σ fun j=>1/‖y-x j‖]
  --> ⊢ (∑ x_1, ∑ i, 1 / ‖x (σ x_1) - x i‖ - ∑ x, 1 / ‖0‖) / 2 - ∑ x_1, (13 * (1 / ‖x (σ x_1) - C 0‖) + 6 * (1 / ‖x (σ x_1) - C 1‖)) + 78 / 3.747 = (∑ i, ∑ j, 1 / ‖x i - x j‖ - ∑ x, 1 / ‖0‖) / 2 - … + 78 / 3.747
  rw [Equiv.sum_comp σ fun i=>∑j,1/‖x i-x j‖,Equiv.sum_comp σ fun i=>13*(1/‖x i-C 0‖)+6*(1/‖x i-C 1‖)]
 have:=cut B s (fun σ x=>congrArg _ (Equiv.sum_comp (Equiv.mulLeft σ) fun τ=>ps (x∘τ)^2)) np ((L (pV F).1).c (fun x=>(sq_sqrt (sp x).le).symm) (mul_one _)) ((L (pV F).2).c (fun x=>by rw [sq_sqrt (sp x).le];simp only [vs,S,Finset.mul_sum]) rfl) (L (pT F)) (fun x=>by
  --> x : X  ⊢ kin (fun x => √(S x)) x ≤ ∑ σ, kin ps (x ∘ ⇑σ)
  have e (σ:Equiv.Perm (Fin 19)):kin ps (x∘σ)=∑i,∑k,fderiv ℝ ps (x∘σ) (ee i k∘σ)^2/2:=by
   refine Fintype.sum_equiv σ _ _ fun i=>?_
   --> i : Fin 19
   --> ⊢ ∑ k, (fderiv ℝ ps (x ∘ ⇑σ)) (ee i k) ^ 2 / 2 = ∑ k, (fderiv ℝ ps (x ∘ ⇑σ)) (ee (σ i) k ∘ ⇑σ) ^ 2 / 2
   have this (k):ee (σ i) k∘σ=ee i k:=by funext j;/-> j : Fin 19  ⊢ (ee (σ i) k ∘ ⇑σ) j = ee i k j -/ simp [ee,Pi.single_apply]
   simp only [this]
  simp only [e];rw [Finset.sum_comm];refine Finset.sum_le_sum fun i _=>?_
  --> i : Fin 19;  x✝ : i ∈ Finset.univ
  --> ⊢ ∑ k, (fderiv ℝ (fun x => √(S x)) x) (ee i k) ^ 2 / 2 ≤ ∑ x_1, ∑ k, (fderiv ℝ ps (x ∘ ⇑x_1)) (ee i k ∘ ⇑x_1) ^ 2 / 2
  rw [Finset.sum_comm];refine Finset.sum_le_sum fun k _=>?_
  --> k : Fin 3;  x✝ : k ∈ Finset.univ
  --> ⊢ (fderiv ℝ (fun x => √(S x)) x) (ee i k) ^ 2 / 2 ≤ ∑ x_1, (fderiv ℝ ps (x ∘ ⇑x_1)) (ee i k ∘ ⇑x_1) ^ 2 / 2
  have d:HasDerivAt (fun t:ℝ=>S (x+t•ee i k)) (2*∑σ:Equiv.Perm (Fin 19),fderiv ℝ ps (x∘σ) (ee i k∘σ)*ps (x∘σ)) 0:=by
   rw [Finset.mul_sum]
   --> ⊢ HasDerivAt (fun t => S (x + t • ee i k)) (∑ i_1, 2 * ((fderiv ℝ ps (x ∘ ⇑i_1)) (ee i k ∘ ⇑i_1) * ps (x ∘ ⇑i_1))) 0
   exact HasDerivAt.fun_sum fun (σ:Equiv.Perm (Fin 19)) _=>((line pss (x∘σ) (ee i k∘σ)).fun_pow 2).congr_deriv (by simp;/-> σ : Equiv.Perm (Fin 19);  x✝ : σ ∈ Finset.univ  ⊢ 2 * ps (x ∘ ⇑σ) * (fderiv ℝ ps (x ∘ ⇑σ)) (ee i k ∘ ⇑σ) = 2 * ((fderiv ℝ ps (x ∘ ⇑σ)) (ee i k ∘ ⇑σ) * ps (x ∘ ⇑σ)) -/ ring)
  rw [(line s x _).unique (d.sqrt (sp _).ne'),←Finset.sum_div,zero_smul,add_zero,mul_div_mul_left _ _ two_ne_zero,div_pow,sq_sqrt (sp x).le]
  --> ⊢ (∑ σ, (fderiv ℝ ps (x ∘ ⇑σ)) (ee i k ∘ ⇑σ) * ps (x ∘ ⇑σ)) ^ 2 / S x / 2 ≤ (∑ i_1, (fderiv ℝ ps (x ∘ ⇑i_1)) (ee i k ∘ ⇑i_1) ^ 2) / 2
  exact div_le_div_of_nonneg_right ((div_le_iff₀ (sp x)).2 (Finset.sum_mul_sq_le_sq_mul_sq _ _ _)) zero_le_two)
 --> this : quantity * n ≤ 1.00001 * (n * ∑ i, TT (site ↑i)) + n * (Numerics.upper - ∑ i, TT (site ↑i))
 exact le_of_mul_le_mul_right (by linarith) np
lemma Ue (a r):U a r=∑k∈range nw,wc k*∑i∈range 22,sc k a i*O (2*wa k) (se k i) r:=rfl
lemma cover {r:ℝ} (h:0≤ r) (n):grid n≤ r∨∃i< n,grid i≤ r∧r≤ grid (i+1):=by
 induction n with
 --> ⊢ grid 0 ≤ r ∨ ∃ i < 0, grid i ≤ r ∧ r ≤ grid (i + 1)
 | zero=>left;/-> ⊢ grid 0 ≤ r -/ simpa [grid]
 | succ n k=>
  --> k : grid n ≤ r ∨ ∃ i < n, grid i ≤ r ∧ r ≤ grid (i + 1)
  --> ⊢ grid (n + 1) ≤ r ∨ ∃ i < n + 1, grid i ≤ r ∧ r ≤ grid (i + 1)
  rcases k with k|⟨i,a,b⟩
  --> k : grid n ≤ r
  · exact (le_total _ _).imp id fun l=>⟨n,by omega,k,l⟩
  --> i : ℕ;  a : i < n;  b : grid i ≤ r ∧ r ≤ grid (i + 1)
  · exact .inr ⟨i,by omega,b⟩
lemma gr (i):0≤ grid i:=div_nonneg (sub_nonneg.2 (one_le_exp (by positivity))) (by norm_num)
lemma Op {p q r:ℝ}:0≤O p q r:=by unfold O M Numerics.ker;/-> ⊢ 0 ≤ √(π / p) ^ 3 * (rexp (-(q / (1 + 1 / p * q)) * r ^ 2) / √(1 + 1 / p * q) ^ 3) -/ positivity
lemma Om {p q r s:ℝ} (a:0< p) (b:0< q) (c:0≤ r) (d:r≤ s):O p q s≤O p q r:=by
 simp only [O,M,Numerics.ker,neg_mul];/-> ⊢ √(π / p) ^ 3 * (rexp (-(q / (1 + 1 / p * q) * s ^ 2)) / √(1 + 1 / p * q) ^ 3) ≤ √(π / p) ^ 3 * (rexp (-(q / (1 + 1 / p * q) * r ^ 2)) / √(1 + 1 / p * q) ^ 3) -/ gcongr
lemma sgp (a i r):0≤ sg a i r:=by unfold sg;/-> ⊢ 0 ≤ 1 / (1 + rexp (gb a i * (r - gt a i))) -/ positivity
lemma sg1 (a i r):0≤1-sg a i r:=sub_nonneg.2 (div_le_one_of_le₀ (by simp [exp_nonneg]) (by positivity))
lemma gD (a r):HasDerivAt (gg a) (-gd a r r) r:=by
 rw [gd,←Finset.sum_neg_distrib]
 --> ⊢ HasDerivAt (gg a) (∑ x ∈ range 80, -(gc a x * gb a x * sg a x r * (1 - sg a x r))) r
 refine HasDerivAt.fun_sum fun i _=>(((hasDerivAt_const r (1:ℝ)).fun_div ((((hasDerivAt_id' r).sub_const (gt a i)).const_mul (gb a i)).exp.const_add 1) (by positivity)).const_mul (gc a i)).congr_deriv ?_
 --> i : ℕ;  x✝ : i ∈ range 80
 --> ⊢ gc a i * ((0 * (1 + rexp (gb a i * (r - gt a i))) - 1 * (rexp (gb a i * (r - gt a i)) * (gb a i * 1))) / (1 + rexp (gb a i * (r - gt a i))) ^ 2) = -(gc a i * gb a i * sg a i r * (1 - sg a i r))
 unfold sg;field_simp;/-> ⊢ gc a i * (… - gb a i * rexp (gb a i * (r - gt a i))) = -(gc a i * gb a i * (1 + rexp (gb a i * (r - gt a i)) - 1)) -/ ring
def rad (e:ℝ) (a) (x:Space):=√(‖x-C a‖^2+e)
def fl (e a k) (x:Space):=gg a (rad e a x)*((x-C a) k/rad e a x)
def dv (e a k) (x:Space):=gg a (rad e a x)/rad e a x-(gd a (rad e a x) (rad e a x)+gg a (rad e a x)/rad e a x)*((x-C a) k/rad e a x)^2
lemma rp {e} (h:0< e) (a x):0< rad e a x:=by unfold rad;/-> ⊢ 0 < √(‖x - C a‖ ^ 2 + e) -/ positivity
lemma fD {e} (h:0< e) (a k x):HasDerivAt (fun t:ℝ=>fl e a k (x+t•EuclideanSpace.single k 1)) (dv e a k x) 0:=by
 have r:HasDerivAt (fun t:ℝ=>rad e a (x+t•EuclideanSpace.single k 1)) ((x-C a) k/rad e a x) 0:=(((dn x (C a) k).add_const e).sqrt (by positivity)).congr_deriv (by simp [rad];/-> ⊢ 2 * (x.ofLp k - (C a).ofLp k) / (2 * √(‖x - C a‖ ^ 2 + e)) = (x.ofLp k - (C a).ofLp k) / √(‖x - C a‖ ^ 2 + e) -/ ring)
 have l:HasDerivAt (fun t:ℝ=>(x+t•EuclideanSpace.single k 1-C a:Space) k) 1 0:=by simpa using (hasDerivAt_id (0:ℝ)).const_add (x k)
 refine (((gD a _).comp 0 r).mul (l.fun_div r (rp h _ _).ne')).congr_deriv ?_
 have:=rp h a x
 --> this : 0 < rad e a x  ⊢ (long)
 simp [dv];field_simp;/-> ⊢ -(gd a (rad e a x) (rad e a x) * (x.ofLp k - (C a).ofLp k) ^ 2 * rad e a x) + gg a (rad e a x) * (rad e a x ^ 2 - (x.ofLp k - (C a).ofLp k) ^ 2) = rad e a x ^ 2 * gg a (rad e a x) - (x.ofLp k - (C a).ofLp k) ^ 2 * (gd a (rad e a x) (rad e a x) * rad e a x + gg a (rad e a x)) -/ ring
lemma fs {e} (h:0< e) (a k):ContDiff ℝ (⊤:ℕ∞) (fl e a k):=by
 have r:ContDiff ℝ (⊤:ℕ∞) (rad e a):=(((contDiff_id.sub contDiff_const).norm_sq ℝ).add contDiff_const).sqrt fun _=>by positivity
 have g:ContDiff ℝ (⊤:ℕ∞) (gg a):=ContDiff.sum fun i _=>contDiff_const.mul (contDiff_const.div (by fun_prop) fun _=>by positivity)
 exact (g.comp r).mul (ContDiff.div (by fun_prop) r fun _=>(rp h _ _).ne')
section
variable (F:Facts) {a:ℕ} {r s e:ℝ}
include F
lemma Wl (p:0< r):W r≤1/r:=by
 obtain ⟨-,-,w,-,c,t,-⟩:=F
 --> w : ∀ k < nw, 0 < wa k ∧ 0 ≤ wc k ∧ ∀ a < 2, ∀ i < 22, 0 < se k i ∧ 0 ≤ sc k a i
 --> c : ∀ i < 280000, grid (i + 1) * W (grid i) ≤ 1
 --> t : ∑ k ∈ range nw, wc k * O (2 * wa k) (2 * wa k) 0 / wa k ≤ grid 280000
 rw [le_div_iff₀ p]
 --> ⊢ W r * r ≤ 1
 rcases cover p.le 280000 with h|⟨i,h,l,u⟩
 --> h : grid 280000 ≤ r
 · have:W r*r^2≤ r:=by
    refine le_trans ?_ (t.trans h)
    --> ⊢ W r * r ^ 2 ≤ ∑ k ∈ range nw, wc k * O (2 * wa k) (2 * wa k) 0 / wa k
    rw [W,Finset.sum_mul];refine Finset.sum_le_sum fun k h=>?_
    --> k : ℕ;  h : k ∈ range nw
    --> ⊢ wc k * O (2 * wa k) (2 * wa k) r * r ^ 2 ≤ wc k * O (2 * wa k) (2 * wa k) 0 / wa k
    obtain ⟨a,b,-⟩:=w k (mr h)
    --> a : 0 < wa k;  b : 0 ≤ wc k
    have e:O (2*wa k) (2*wa k) r=O (2*wa k) (2*wa k) 0/exp (wa k*r^2):=by
     have:2*wa k/(1+1/(2*wa k)*(2*wa k))=wa k:=by field_simp;/-> ⊢ 2 = 1 + 1 -/ ring
     simp only [O,Numerics.ker,this];simp [exp_neg];/-> ⊢ M (2 * wa k) * ((rexp (wa k * r ^ 2))⁻¹ / √(1 + (wa k)⁻¹ * 2⁻¹ * (2 * wa k)) ^ 3) = M (2 * wa k) * (√(1 + (wa k)⁻¹ * 2⁻¹ * (2 * wa k)) ^ 3)⁻¹ / rexp (wa k * r ^ 2) -/ ring
    rw [e,←mul_div_assoc,div_mul_eq_mul_div,div_le_div_iff₀ (exp_pos _) a,mul_assoc]
    --> ⊢ wc k * O (2 * wa k) (2 * wa k) 0 * (r ^ 2 * wa k) ≤ wc k * O (2 * wa k) (2 * wa k) 0 * rexp (wa k * r ^ 2)
    exact mul_le_mul_of_nonneg_left (by linarith [add_one_le_exp (wa k*r^2)]) (mul_nonneg b Op)
   nlinarith only [this,p]
 --> i : ℕ;  h : i < 280000;  l : grid i ≤ r;  u : r ≤ grid (i + 1)
 · refine le_trans ?_ (c i h)
   --> ⊢ W r * r ≤ grid (i + 1) * W (grid i)
   rw [mul_comm]
   --> ⊢ r * W r ≤ grid (i + 1) * W (grid i)
   refine mul_le_mul u (Finset.sum_le_sum fun k h=>?_) (Finset.sum_nonneg fun k h=>mul_nonneg (w k (mr h)).2.1 Op) (gr _)
   --> k : ℕ;  h : k ∈ range nw
   --> ⊢ wc k * O (2 * wa k) (2 * wa k) r ≤ wc k * O (2 * wa k) (2 * wa k) (grid i)
   obtain ⟨a,b,-⟩:=w k (mr h)
   --> a : 0 < wa k;  b : 0 ≤ wc k
   exact mul_le_mul_of_nonneg_left (Om (by positivity) (by positivity) (gr _) l) b
lemma Um (h:a<2) (p:0≤ r) (l:r≤ s):0≤U a s∧U a s≤U a r:=by
 have w (k) (h:k∈range nw):=F.2.2.1 k (mr h)
 --> w : ∀ k ∈ range nw, 0 < wa k ∧ 0 ≤ wc k ∧ ∀ a < 2, ∀ i < 22, 0 < se k i ∧ 0 ≤ sc k a i
 have v (k hk i) (hi:i∈range 22):=(w k hk).2.2 a h i (mr hi)
 --> v : ∀ k ∈ range nw, ∀ i ∈ range 22, 0 < se k i ∧ 0 ≤ sc k a i
 exact ⟨Finset.sum_nonneg fun k b=>mul_nonneg (w k b).2.1 (Finset.sum_nonneg fun i c=>mul_nonneg (v k b i c).2 Op),Finset.sum_le_sum fun k b=>mul_le_mul_of_nonneg_left (Finset.sum_le_sum fun i c=>mul_le_mul_of_nonneg_left (Om (mul_pos two_pos (w k b).1) (v k b i c).1 p l) (v k b i c).2) (w k b).2.1⟩
lemma gf (h:a<2) {i} (k:i∈range 80):0≤ gc a i∧0≤ gb a i:=F.2.2.2.1 a h i (mr k)
lemma sgm (h:a<2) {i} (k:i∈range 80) (l:r≤ s):sg a i s≤ sg a i r:=by
 have:=(gf F h k).2
 --> this : 0 ≤ gb a i
 unfold sg;/-> ⊢ 1 / (1 + rexp (gb a i * (s - gt a i))) ≤ 1 / (1 + rexp (gb a i * (r - gt a i))) -/ gcongr
lemma gp (h:a<2) (r):0≤ gg a r:=Finset.sum_nonneg fun _ k=>mul_nonneg (gf F h k).1 (sgp ..)
lemma gm (h:a<2) (l:r≤ s):gg a s≤ gg a r:=Finset.sum_le_sum fun _ k=>mul_le_mul_of_nonneg_left (sgm F h k l) (gf F h k).1
lemma loc (h:a<2) (p:0< r):(if r< rr a then mm a else tt a)≤(gg a r-Z a)/r+U a r-gd a r r/2-gg a r^2/2:=by
 obtain ⟨-,-,-,-,-,-,c,t,-⟩:=id F
 --> c : ∀ a < 2, ∀ i < 280000, 0 ≤ cell a (grid i) (grid (i + 1))
 --> t : ∀ a < 2, mm a ≤ tt a ∧ tt a ≤ -(Z a / grid 280000) - (∑ i ∈ range 80, gc a i * gb a i * sg a i (grid 280000)) / 2 - gg a (grid 280000) ^ 2 / 2
 obtain ⟨m,t⟩:=t a h
 --> m : mm a ≤ tt a
 --> t : tt a ≤ -(Z a / grid 280000) - (∑ i ∈ range 80, gc a i * gb a i * sg a i (grid 280000)) / 2 - gg a (grid 280000) ^ 2 / 2
 have g {s} (l:s≤ r):=pow_le_pow_left₀ (gp F h r) (gm F h l) 2
 --> g : ∀ {s : ℝ}, s ≤ r → gg a r ^ 2 ≤ gg a s ^ 2
 rcases cover p.le 280000 with l|⟨i,hi,l,u⟩
 --> l : grid 280000 ≤ r
 · have d:gd a r r≤∑i∈range 80,gc a i*gb a i*sg a i (grid 280000):=Finset.sum_le_sum fun i k=>by
    --> i : ℕ;  k : i ∈ range 80
    --> ⊢ gc a i * gb a i * sg a i r * (1 - sg a i r) ≤ gc a i * gb a i * sg a i (grid 280000)
    have z:=mul_nonneg (gf F h k).1 (gf F h k).2
    --> z : 0 ≤ gc a i * gb a i
    exact (mul_le_of_le_one_right (mul_nonneg z (sgp ..)) (sub_le_self _ (sgp ..))).trans (mul_le_mul_of_nonneg_left (sgm F h k l) z)
   have z:Z a/r≤Z a/grid 280000:=div_le_div_of_nonneg_left (by unfold Z;split_ifs <;> norm_num) (by norm_num [grid]) l
   rw [sub_div];/-> ⊢ (if r < rr a then mm a else tt a) ≤ gg a r / r - Z a / r + U a r - gd a r r / 2 - gg a r ^ 2 / 2 -/ split_ifs <;> linarith [g l,(Um F h p.le le_rfl).1,div_nonneg (gp F h r) p.le]
 --> i : ℕ;  hi : i < 280000;  l : grid i ≤ r;  u : r ≤ grid (i + 1)
 · have d:gd a r r≤ gd a (grid i) (grid (i+1)):=Finset.sum_le_sum fun j k=>by
    --> j : ℕ;  k : j ∈ range 80
    --> ⊢ gc a j * gb a j * sg a j r * (1 - sg a j r) ≤ gc a j * gb a j * sg a j (grid i) * (1 - sg a j (grid (i + 1)))
    have z:=mul_nonneg (gf F h k).1 (gf F h k).2
    --> z : 0 ≤ gc a j * gb a j
    exact mul_le_mul (mul_le_mul_of_nonneg_left (sgm F h k l) z) (sub_le_sub_left (sgm F h k u) _) (sg1 ..) (mul_nonneg z (sgp ..))
   have z:-KK a (grid i) (grid (i+1))≤(gg a r-Z a)/r:=by
    have c:=c a h i hi
    --> c : 0 ≤ cell a (grid i) (grid (i + 1))
    rw [cell] at c;rw [le_div_iff₀ p]
    --> c : 0 ≤ gg a (grid (i + 1)) - Z a + min (grid i * KK a (grid i) (grid (i + 1))) (grid (i + 1) * KK a (grid i) (grid (i + 1)))
    --> ⊢ -KK a (grid i) (grid (i + 1)) * r ≤ gg a r - Z a
    generalize KK a (grid i) (grid (i+1))=K at c ⊢
    --> K : ℝ;  c : 0 ≤ gg a (grid (i + 1)) - Z a + min (grid i * K) (grid (i + 1) * K)
    --> ⊢ -K * r ≤ gg a r - Z a
    rcases le_total 0 K with k|k <;> nlinarith only [c,k,l,u,gm F h u,min_le_left (grid i*K) (grid (i+1)*K),min_le_right (grid i*K) (grid (i+1)*K)]
   unfold KK at z;/-> z : -(U a (grid (i + 1)) - gd a (grid i) (grid (i + 1)) / 2 - gg a (grid i) ^ 2 / 2 - if grid (i + 1) < rr a then mm a else tt a) ≤ (gg a r - Z a) / r -/ split_ifs at z ⊢ <;> linarith [g l,(Um F h p.le u).2]
lemma one (p:0< e) (x):mu+(13/rad e 0 x+6/rad e 1 x)-(U 0 ‖x-C 0‖+U 1 ‖x-C 1‖)≤∑k,(dv e 0 k x+dv e 1 k x-(fl e 0 k x+fl e 1 k x)^2)/2:=by
 have l (a):‖x-C a‖≤ rad e a x:=le_sqrt_of_sq_le (by linarith)
 have n (a):∑k,((x-C a) k/rad e a x)^2≤1:=by
  simp only [div_pow,←Finset.sum_div,ns];/-> ⊢ ‖x - C a‖ ^ 2 / rad e a x ^ 2 ≤ 1 -/ exact div_le_one_of_le₀ (by gcongr;exact l a) (sq_nonneg _)
 have A (a) (h:a<2):(if rad e a x< rr a then mm a else tt a)+Z a/rad e a x-U a ‖x-C a‖≤∑k,(dv e a k x-fl e a k x^2)/2:=by
  have q:=loc F h (rp p a x)
  --> q : (if rad e a x < rr a then mm a else tt a) ≤ (gg a (rad e a x) - Z a) / rad e a x + U a (rad e a x) - gd a (rad e a x) (rad e a x) / 2 - gg a (rad e a x) ^ 2 / 2
  have d:0≤ gd a (rad e a x) (rad e a x):=Finset.sum_nonneg fun i k=>mul_nonneg (mul_nonneg (mul_nonneg (gf F h k).1 (gf F h k).2) (sgp ..)) (sg1 ..)
  have:=mul_le_mul_of_nonneg_left (n a) (add_nonneg (add_nonneg d (div_nonneg (gp F h (rad e a x)) (rp p a x).le)) (sq_nonneg (gg a (rad e a x))))
  --> this : (gd a (rad e a x) (rad e a x) + gg a (rad e a x) / rad e a x + gg a (rad e a x) ^ 2) * ∑ k, ((x - C a).ofLp k / rad e a x) ^ 2 ≤ (gd a (rad e a x) (rad e a x) + gg a (rad e a x) / rad e a x + gg a (rad e a x) ^ 2) * 1
  simp only [Fin.sum_univ_three,dv,fl] at this ⊢
  --> this : … * (((x - C a).ofLp 0 / rad e a x) ^ 2 + ((x - C a).ofLp 1 / rad e a x) ^ 2 + ((x - C a).ofLp 2 / rad e a x) ^ 2) ≤ …
  --> ⊢ (long)
  linear_combination q+this/2+(Um F h (norm_nonneg _) (l a)).2
 obtain ⟨-,-,-,-,-,-,-,t,⟨R,c,d⟩,-⟩:=id F
 --> t : ∀ a < 2, mm a ≤ tt a ∧ tt a ≤ -(Z a / grid 280000) - (∑ i ∈ range 80, gc a i * gb a i * sg a i (grid 280000)) / 2 - gg a (grid 280000) ^ 2 / 2
 --> R : rr 0 + rr 1 ≤ 3.747;  c : gg 0 (rr 0) * gg 1 0 ≤ 2e-3;  d : gg 0 0 * gg 1 (rr 1) ≤ 2e-3
 have T:=dist_triangle_left (C 0) (C 1) x
 --> T : dist (C 0) (C 1) ≤ dist x (C 0) + dist x (C 1)
 simp only [dist_eq_norm,Cd two_pos one_lt_two,dd,zero_ne_one,if_false] at T
 --> T : 3.747 ≤ ‖x - C 0‖ + ‖x - C 1‖
 have g:gg 0 (rad e 0 x)*gg 1 (rad e 1 x)≤0.002:=by
  have m {r s} (a:r≤ rad e 0 x) (b:s≤ rad e 1 x):=mul_le_mul (gm F two_pos a) (gm F one_lt_two b) (gp F one_lt_two _) (gp F two_pos _)
  --> m : ∀ {r s : ℝ}, r ≤ rad e 0 x → s ≤ rad e 1 x → gg 0 (rad e 0 x) * gg 1 (rad e 1 x) ≤ gg 0 r * gg 1 s
  rcases le_total (rr 0) (rad e 0 x) with h|h
  --> h : rr 0 ≤ rad e 0 x
  · exact (m h (rp p _ _).le).trans c
  --> h : rad e 0 x ≤ rr 0
  · exact (m (rp p _ _).le (by linarith [l 0,l 1])).trans d
 have cr:∑k,fl e 0 k x*fl e 1 k x≤0.002:=by
  have u:∑k,((x-C 0) k/rad e 0 x)*((x-C 1) k/rad e 1 x)≤1:=le_of_abs_le ((sq_le_one_iff_abs_le_one _).1 ((Finset.sum_mul_sq_le_sq_mul_sq _ _ _).trans (mul_le_one₀ (n 0) (by positivity) (n 1))))
  refine le_trans (le_of_eq ?_) ((mul_le_of_le_one_right (mul_nonneg (gp F two_pos _) (gp F one_lt_two _)) u).trans g)
  --> ⊢ ∑ k, fl e 0 k x * fl e 1 k x = gg 0 (rad e 0 x) * gg 1 (rad e 1 x) * ∑ k, (x - C 0).ofLp k / rad e 0 x * ((x - C 1).ofLp k / rad e 1 x)
  rw [Finset.mul_sum];sm;unfold fl;/-> x✝¹ : Fin 3;  x✝ : x✝¹ ∈ Finset.univ  ⊢ gg 0 (rad e 0 x) * ((x - C 0).ofLp x✝¹ / rad e 0 x) * (gg 1 (rad e 1 x) * ((x - C 1).ofLp x✝¹ / rad e 1 x)) = gg 0 (rad e 0 x) * gg 1 (rad e 1 x) * ((x - C 0).ofLp x✝¹ / rad e 0 x * ((x - C 1).ofLp x✝¹ / rad e 1 x)) -/ ring
 have m:mu+0.002≤(if rad e 0 x< rr 0 then mm 0 else tt 0)+(if rad e 1 x< rr 1 then mm 1 else tt 1):=by
  unfold mu;/-> ⊢ min (mm 0 + tt 1) (mm 1 + tt 0) - 2e-3 + 2e-3 ≤ … -/ split_ifs <;> linarith [l 0,l 1,(t 0 two_pos).1,min_le_left (mm 0+tt 1) (mm 1+tt 0),min_le_right (mm 0+tt 1) (mm 1+tt 0)]
 have a:=A 0 two_pos
 --> a : (if rad e 0 x < rr 0 then mm 0 else tt 0) + Z 0 / rad e 0 x - U 0 ‖x - C 0‖ ≤ ∑ k, (dv e 0 k x - fl e 0 k x ^ 2) / 2
 have b:=A 1 one_lt_two
 --> b : (if rad e 1 x < rr 1 then mm 1 else tt 1) + Z 1 / rad e 1 x - U 1 ‖x - C 1‖ ≤ ∑ k, (dv e 1 k x - fl e 1 k x ^ 2) / 2
 simp only [Fin.sum_univ_three,show Z 0=13 by simp [Z],show Z 1=6 by simp [Z]] at a b cr ⊢
 --> a : … + 13 / rad e 0 x - U 0 ‖x - C 0‖ ≤ (dv e 0 0 x - fl e 0 0 x ^ 2) / 2 + (dv e 0 1 x - fl e 0 1 x ^ 2) / 2 + (dv e 0 2 x - fl e 0 2 x ^ 2) / 2
 --> b : … + 6 / rad e 1 x - U 1 ‖x - C 1‖ ≤ (dv e 1 0 x - fl e 1 0 x ^ 2) / 2 + (dv e 1 1 x - fl e 1 1 x ^ 2) / 2 + (dv e 1 2 x - fl e 1 2 x ^ 2) / 2
 --> cr : fl e 0 0 x * fl e 1 0 x + fl e 0 1 x * fl e 1 1 x + fl e 0 2 x * fl e 1 2 x ≤ 2e-3
 --> ⊢ … ≤ (dv e 0 0 x + dv e 1 0 x - (fl e 0 0 x + fl e 1 0 x) ^ 2) / 2 + (dv e 0 1 x + dv e 1 1 x - (fl e 0 1 x + fl e 1 1 x) ^ 2) / 2 + (dv e 0 2 x + dv e 1 2 x - (fl e 0 2 x + fl e 1 2 x) ^ 2) / 2
 linear_combination a+b+cr+m
lemma ons (x:X):0≤(∑i,∑j,W ‖x i-x j‖)-2*(∑i,∑a∈range 2,U a ‖x i-C a‖)+DD:=by
 simp only [W,Ue,DD,Finset.sum_comm (t:=range nw),←Finset.mul_sum]
 --> ⊢ 0 ≤ ∑ x_1 ∈ range nw, wc x_1 * ∑ i, ∑ i_1, O (2 * wa x_1) (2 * wa x_1) ‖x i - x i_1‖ - 2 * ∑ x_1 ∈ range nw, wc x_1 * ∑ i, ∑ i_1 ∈ range 2, ∑ i_2 ∈ range 22, sc x_1 i_1 i_2 * O (2 * wa x_1) (se x_1 i_2) ‖x i - C i_1‖ + ∑ k ∈ range nw, wc k * ∑ a ∈ range 2, ∑ i ∈ range 22, sc k a i * ∑ b ∈ range 2, ∑ j ∈ range 22, sc k b j * O (se k i) (se k j) (dd a b)
 rw [Finset.mul_sum,←Finset.sum_sub_distrib,←Finset.sum_add_distrib]
 --> ⊢ 0 ≤ ∑ x_1 ∈ range nw, (… - 2 * (wc x_1 * …) + wc x_1 * ∑ a ∈ range 2, ∑ i ∈ range 22, sc x_1 a i * ∑ b ∈ range 2, ∑ j ∈ range 22, sc x_1 b j * O (se x_1 i) (se x_1 j) (dd a b))
 refine Finset.sum_nonneg fun k h=>?_
 --> k : ℕ;  h : k ∈ range nw
 --> ⊢ 0 ≤ wc k * ∑ i, ∑ i_1, O (2 * wa k) (2 * wa k) ‖x i - x i_1‖ - 2 * (wc k * ∑ i, ∑ i_1 ∈ range 2, ∑ i_2 ∈ range 22, sc k i_1 i_2 * O (2 * wa k) (se k i_2) ‖x i - C i_1‖) + wc k * ∑ a ∈ range 2, ∑ i ∈ range 22, sc k a i * ∑ b ∈ range 2, ∑ j ∈ range 22, sc k b j * O (se k i) (se k j) (dd a b)
 obtain ⟨p,w,q⟩:=F.2.2.1 k (mr h)
 --> p : 0 < wa k;  w : 0 ≤ wc k;  q : ∀ a < 2, ∀ i < 22, 0 < se k i ∧ 0 ≤ sc k a i
 have p:=mul_pos two_pos p
 --> p : 0 < 2 * wa k
 have q {i} (h:i∈range 22):=(q 0 two_pos i (mr h)).1
 --> q : ∀ {i : ℕ}, i ∈ range 22 → 0 < se k i
 have A:=HI.sum .univ fun i _=>HI.sum .univ fun j _=>GG p p (x i) (x j)
 --> A : HI volume (fun x_1 => ∑ i, ∑ i_1, G (2 * wa k) (x i) x_1 * G (2 * wa k) (x i_1) x_1) (∑ i, ∑ i_1, O (2 * wa k) (2 * wa k) ‖x i - x i_1‖)
 have B:=HI.sum .univ fun i _=>HI.sum (range 2) fun a _=>HI.sum _ fun j h=>(GG p (q h) (x i) (C a)).mul (sc k a j)
 --> B : HI volume (fun x_1 => ∑ i, ∑ i_1 ∈ range 2, ∑ i_2 ∈ range 22, sc k i_1 i_2 * (G (2 * wa k) (x i) x_1 * G (se k i_2) (C i_1) x_1)) (∑ i, ∑ i_1 ∈ range 2, ∑ i_2 ∈ range 22, sc k i_1 i_2 * O (2 * wa k) (se k i_2) ‖x i - C i_1‖)
 have D:=HI.sum (range 2) fun a ha=>HI.sum _ fun i hi=>(HI.sum (range 2) fun b hb=>HI.sum _ fun j hj=>((GG (q hi) (q hj) (C a) (C b)).c (fun _=>rfl) (congrArg _ (Cd (mr ha) (mr hb)))).mul (sc k b j)).mul (sc k a i)
 --> D : HI volume (fun x => ∑ i ∈ range 2, ∑ i_1 ∈ range 22, sc k i i_1 * ∑ i_2 ∈ range 2, ∑ i_3 ∈ range 22, sc k i_2 i_3 * (G (se k i_1) (C i) x * G (se k i_3) (C i_2) x)) (∑ i ∈ range 2, ∑ i_1 ∈ range 22, sc k i i_1 * ∑ i_2 ∈ range 2, ∑ i_3 ∈ range 22, sc k i_2 i_3 * O (se k i_1) (se k i_3) (dd i i_2))
 have H:=((A.sub (B.mul 2)).add D).e
 have z:=le_of_le_of_eq (integral_nonneg fun y=>by
  --> y : Space
  --> ⊢ 0 y ≤ ∑ i, ∑ i_1, G (2 * wa k) (x i) y * G (2 * wa k) (x i_1) y - 2 * ∑ i, ∑ i_1 ∈ range 2, ∑ i_2 ∈ range 22, sc k i_1 i_2 * (G (2 * wa k) (x i) y * G (se k i_2) (C i_1) y) + ∑ i ∈ range 2, ∑ i_1 ∈ range 22, sc k i i_1 * ∑ i_2 ∈ range 2, ∑ i_3 ∈ range 22, sc k i_2 i_3 * (G (se k i_1) (C i) y * G (se k i_3) (C i_2) y)
  simp only [mul_left_comm (sc _ _ _) (G _ _ _),←Finset.mul_sum]
  --> ⊢ 0 y ≤ ∑ x_1, G (2 * wa k) (x x_1) y * ∑ i, G (2 * wa k) (x i) y - 2 * ∑ x_1, G (2 * wa k) (x x_1) y * ∑ i ∈ range 2, ∑ i_1 ∈ range 22, sc k i i_1 * G (se k i_1) (C i) y + ∑ x ∈ range 2, ∑ x_1 ∈ range 22, G (se k x_1) (C x) y * (sc k x x_1 * ∑ i ∈ range 2, ∑ i_1 ∈ range 22, sc k i i_1 * G (se k i_1) (C i) y)
  simp only [←mul_assoc,←Finset.sum_mul,mul_comm (G _ _ _) (sc _ _ _),Pi.zero_apply]
  --> ⊢ 0 ≤ (∑ i, G (2 * wa k) (x i) y) * ∑ i, G (2 * wa k) (x i) y - (2 * ∑ i, G (2 * wa k) (x i) y) * … + (∑ i ∈ range 2, …) * ∑ i ∈ range 2, ∑ i_1 ∈ range 22, sc k i i_1 * G (se k i_1) (C i) y
  nlinarith only [sq_nonneg ((∑i,G (2*wa k) (x i) y)-∑a∈range 2,∑j∈range 22,sc k a j*G (se k j) (C a) y)]) H
 --> z : 0 ≤ ∑ i, ∑ i_1, O (2 * wa k) (2 * wa k) ‖x i - x i_1‖ - 2 * ∑ i, ∑ i_1 ∈ range 2, ∑ i_2 ∈ range 22, sc k i_1 i_2 * O (2 * wa k) (se k i_2) ‖x i - C i_1‖ + ∑ i ∈ range 2, ∑ i_1 ∈ range 22, sc k i i_1 * ∑ i_2 ∈ range 2, ∑ i_3 ∈ range 22, sc k i_2 i_3 * O (se k i_1) (se k i_3) (dd i i_2)
 linear_combination mul_nonneg w z
lemma low (P:∀x,ps x≠0) {f} (h:particles.IsState f):Numerics.lower≤ particles.energy f:=by
 obtain ⟨s,c,-,n⟩:=h
 --> s : ContDiff ℝ (↑⊤) f;  c : HasCompactSupport f;  n : ∫ (x : Fin 19 → Space), f x ^ 2 = 1
 have sc:=s.continuous
 --> sc : Continuous f
 have N:=HI.of n one_pos
 --> N : HI volume (fun x => f x ^ 2) 1
 have E:HI volume (fun x=>kin f x+V x*f x^2) (particles.energy f):=⟨(ki s c).add (Vi sc c (pV F).2.i P),(en f).symm⟩
 have ne:∀ᵐx:X,∀i j,i≠j→ x i≠x j:=by
  simp only [ae_all_iff];intro i j h
  --> i j : Fin 19;  h : i ≠ j  ⊢ ∀ᵐ (a : X), a i ≠ a j
  have:=Measure.addHaar_submodule (volume:Measure X) (LinearMap.eqLocus (LinearMap.proj i:X→ₗ[ℝ]Space) (LinearMap.proj j)) (fun e=>by
   --> e : (LinearMap.proj i).eqLocus (LinearMap.proj j) = ⊤  ⊢ False
   have:=Submodule.eq_top_iff'.1 e (ee i 0)
   --> this : ee i 0 ∈ (LinearMap.proj i).eqLocus (LinearMap.proj j)
   simp [ee,h.symm] at this)
  --> this : volume ↑((LinearMap.proj i).eqLocus (LinearMap.proj j)) = 0
  exact measure_eq_zero_iff_ae_notMem.1 this
 have nc:∀ᵐx:X,∀i a,x i≠C a:=by
  simp only [ae_all_iff];/-> ⊢ ∀ (i : Fin 19) (i_1 : ℕ), ∀ᵐ (a : X), a i ≠ C i_1 -/ exact fun i a=>Measure.ae_eval_ne _ i _
 let A (e) (x:X):=∑i,(13/rad e 0 (x i)+6/rad e 1 (x i))
 have r0 (a x):rad 0 a x=‖x-C a‖:=by simp [rad]
 have I (a) (i:Fin 19):Integrable fun x:X=>f x^2/‖x i-C a‖:=by
  have j:Integrable fun x:X=>∏j,G 1 0 (x j)/(if j=i then ‖x j-C a‖ else 1):=Integrable.fintype_prod (f:=fun j y=>G 1 0 y/(if j=i then ‖y-C a‖ else 1)) fun j=>by
   --> j : Fin 19  ⊢ Integrable (fun y => G 1 0 y / if j = i then ‖y - C a‖ else 1) volume
   split_ifs;/-> h✝ : j = i  ⊢ Integrable (fun y => G 1 0 y / ‖y - C a‖) volume -/ exacts [(GV one_pos _ _).i,(G0 one_pos _).i.div_const 1]
  have p (x:X):∏j,G 1 0 (x j)≠0:=Finset.prod_ne_zero_iff.2 fun _ _=>exp_ne_zero _
  have k:Continuous fun x=>f x^2/∏j,G 1 0 (x j):=(sc.pow 2).div (by fun_prop) p
  obtain ⟨B,h⟩:=k.bounded_above_of_compact_support (c.mono fun x=>mt fun h=>by simp [h])
  --> B : ℝ;  h : ∀ (x : Fin 19 → Space), ‖f x ^ 2 / ∏ j, G 1 0 (x j)‖ ≤ B
  refine (j.mul_bdd k.aestronglyMeasurable (.of_forall h)).congr (.of_forall fun x=>?_)
  --> x : X
  --> ⊢ (fun x => (∏ j, G 1 0 (x j) / if j = i then ‖x j - C a‖ else 1) * (f x ^ 2 / ∏ j, G 1 0 (x j))) x = (fun x => f x ^ 2 / ‖x i - C a‖) x
  have:=p x
  --> this : ∏ j, G 1 0 (x j) ≠ 0
  simp only [Finset.prod_div_distrib,Finset.prod_ite_eq',Finset.mem_univ,if_true];/-> ⊢ (∏ x_1, G 1 0 (x x_1)) / ‖x i - C a‖ * (f x ^ 2 / ∏ x_1, G 1 0 (x x_1)) = f x ^ 2 / ‖x i - C a‖ -/ field_simp
 have I0:Integrable fun x=>A 0 x*f x^2:=(integrable_finset_sum .univ fun i _=>((I 0 i).const_mul 13).add ((I 1 i).const_mul 6)).congr (.of_forall fun x=>by simp only [A,r0,Finset.sum_mul,Pi.add_apply];sm;/-> x : X;  x✝¹ : Fin 19;  x✝ : x✝¹ ∈ Finset.univ  ⊢ 13 * (f x ^ 2 / ‖x x✝¹ - C 0‖) + 6 * (f x ^ 2 / ‖x x✝¹ - C 1‖) = (13 / ‖x x✝¹ - C 0‖ + 6 / ‖x x✝¹ - C 1‖) * f x ^ 2 -/ ring)
 have am (e):AEStronglyMeasurable (fun x=>A e x*f x^2) volume:=Measurable.aestronglyMeasurable (by unfold A rad;/-> e : ℝ  ⊢ Measurable fun x => (∑ i, (13 / √(‖x i - C 0‖ ^ 2 + e) + 6 / √(‖x i - C 1‖ ^ 2 + e))) * f x ^ 2 -/ fun_prop)
 have bd (e:ℝ) (p:0< e):∀ᵐx:X,‖A e x*f x^2‖≤A 0 x*f x^2:=nc.mono fun x h=>by
  --> e : ℝ;  p : 0 < e;  x : X;  h : ∀ (i : Fin 19) (a : ℕ), x i ≠ C a
  --> ⊢ ‖A e x * f x ^ 2‖ ≤ A 0 x * f x ^ 2
  rw [norm_of_nonneg (by unfold A rad;/-> ⊢ 0 ≤ (∑ i, (13 / √(‖x i - C 0‖ ^ 2 + e) + 6 / √(‖x i - C 1‖ ^ 2 + e))) * f x ^ 2 -/ positivity)]
  --> ⊢ A e x * f x ^ 2 ≤ A 0 x * f x ^ 2
  simp only [A,r0];/-> ⊢ (∑ i, (13 / rad e 0 (x i) + 6 / rad e 1 (x i))) * f x ^ 2 ≤ (∑ x_1, (13 / ‖x x_1 - C 0‖ + 6 / ‖x x_1 - C 1‖)) * f x ^ 2 -/ gcongr <;> first | exact norm_sub_pos_iff.2 (h _ _) | exact le_sqrt_of_sq_le (by linarith)
 have T:=tendsto_integral_filter_of_dominated_convergence (l:=𝓝[>](0:ℝ)) (f:=fun x=>A 0 x*f x^2) _ (.of_forall am) (eventually_nhdsWithin_of_forall bd) I0 (nc.mono fun x h=>by
  --> x : X;  h : ∀ (i : Fin 19) (a : ℕ), x i ≠ C a
  --> ⊢ Tendsto (fun n => A n x * f x ^ 2) (𝓝[>] 0) (𝓝 (A 0 x * f x ^ 2))
  have k (z:ℝ) (a i):ContinuousAt (fun e=>z/rad e a (x i)) 0:=continuousAt_const.div (by unfold rad;fun_prop) (by simp [r0,sub_eq_zero,h i a])
  exact ((tendsto_finset_sum _ fun i _=>(k 13 0 i).tendsto.add (k 6 1 i)).mul_const _).mono_left nhdsWithin_le_nhds)
 --> T : Tendsto (fun n => ∫ (a : X), A n a * f a ^ 2 ∂volume) (𝓝[>] 0) (𝓝 (∫ (a : X), A 0 a * f a ^ 2 ∂volume))
 suffices ∀e:ℝ,0< e→∫x,A e x*f x^2≤ particles.energy f-Numerics.lower+∫x,A 0 x*f x^2 by
  --> this : ∀ (e : ℝ), 0 < e → ∫ (x : X), A e x * f x ^ 2 ≤ particles.energy f - Numerics.lower + ∫ (x : X), A 0 x * f x ^ 2
  linarith [le_of_tendsto T (eventually_nhdsWithin_of_forall this)]
 intro e p
 --> e : ℝ;  p : 0 < e
 have D (i k):HI volume (fun x:X=>(dv e 0 k (x i)+dv e 1 k (x i))*f x^2+(fl e 0 k (x i)+fl e 1 k (x i))*(2*f x*fderiv ℝ f x (ee i k))) 0:=by
  let g (x:X):=(fl e 0 k (x i)+fl e 1 k (x i))*f x^2
  have gs:ContDiff ℝ (⊤:ℕ∞) g:=by have:=fs p 0 k;have:=fs p 1 k;/-> this✝ : ContDiff ℝ (↑⊤) (fl e 0 k);  this : ContDiff ℝ (↑⊤) (fl e 1 k) -/ fun_prop
  have gc:HasCompactSupport g:=c.mono fun x=>mt fun h=>by simp [g,h]
  have j:=ci (gc.fderiv_apply ℝ (ee i k)) (dc gs (ee i k)) fun _=>id
  --> j : Integrable (fun x => (fderiv ℝ g x) (ee i k)) volume
  have z:=integral_mul_fderiv_eq_neg_fderiv_mul_of_integrable (μ:=volume) (f:=fun _=>1) (g:=g) (v:=ee i k) (by simp) (by simpa using j) (by simpa using ci gc gs.continuous fun _=>id) (by simp) fun x _=>gs.differentiable (by simp) x
  --> z : ∫ (x : X), 1 * (fderiv ℝ g x) (ee i k) = -∫ (x : X), (fderiv ℝ (fun x => 1) x) (ee i k) * g x
  refine (HI.mk j rfl).c (fun x=>(line gs x _).unique ?_) (by simpa using z)
  --> x : X  ⊢ HasDerivAt (fun t => g (x + t • ee i k)) (… + …) 0
  simpa [g,ee] using ((fD p 0 k (x i)).fun_add (fD p 1 k (x i))).fun_mul ((line s x (ee i k)).fun_pow 2)
 have L:=((N.mul Numerics.lower).add ⟨I0.mono' (am e) (bd e p),rfl⟩).sub ⟨I0,rfl⟩
 --> L : HI volume (fun x => Numerics.lower * f x ^ 2 + A e x * f x ^ 2 - A 0 x * f x ^ 2) ((Numerics.lower * 1 + ∫ (x : Fin 19 → Space), A e x * f x ^ 2) - ∫ (x : Fin 19 → Space), A 0 x * f x ^ 2)
 have R:=E.add (HI.sum .univ fun i _=>HI.sum .univ fun k _=>(D i k).mul (1/2))
 --> R : HI volume (fun x => kin f x + V x * f x ^ 2 + ∑ i, ∑ i_1, 1 / 2 * ((dv e 0 i_1 (x i) + dv e 1 i_1 (x i)) * f x ^ 2 + (fl e 0 i_1 (x i) + fl e 1 i_1 (x i)) * (2 * f x * (fderiv ℝ f x) (ee i i_1)))) (particles.energy f + ∑ i, ∑ i, 1 / 2 * 0)
 have:=integral_mono_ae L.i R.i (ne.mono fun x h=>by
  --> x : X;  h : ∀ (i j : Fin 19), i ≠ j → x i ≠ x j
  --> ⊢ (fun x => Numerics.lower * f x ^ 2 + A e x * f x ^ 2 - A 0 x * f x ^ 2) x ≤ (fun x => kin f x + V x * f x ^ 2 + ∑ i, ∑ i_1, 1 / 2 * ((dv e 0 i_1 (x i) + dv e 1 i_1 (x i)) * f x ^ 2 + (fl e 0 i_1 (x i) + fl e 1 i_1 (x i)) * (2 * f x * (fderiv ℝ f x) (ee i i_1)))) x
  have a:=Finset.sum_le_sum (s:=.univ) fun i _=>one F p (x i)
  --> a : ∑ i, (mu + (13 / rad e 0 (x i) + 6 / rad e 1 (x i)) - (U 0 ‖x i - C 0‖ + U 1 ‖x i - C 1‖)) ≤ ∑ i, ∑ k, (dv e 0 k (x i) + dv e 1 k (x i) - (fl e 0 k (x i) + fl e 1 k (x i)) ^ 2) / 2
  have b:=ons F x
  --> b : 0 ≤ ∑ i, ∑ j, W ‖x i - x j‖ - 2 * ∑ i, ∑ a ∈ range 2, U a ‖x i - C a‖ + DD
  have w:=Finset.sum_le_sum (s:=.univ) fun i _=>Finset.sum_le_sum (s:=.Iio i) fun j k=>Wl F (norm_sub_pos_iff.2 (h i j (Finset.mem_Iio.1 k).ne'))
  --> w : ∑ i, ∑ i_1 < i, W ‖x i - x i_1‖ ≤ ∑ i, ∑ i_1 < i, 1 / ‖x i - x i_1‖
  rw [tri (fun i j=>W ‖x i-x j‖) fun i j=>by rw [norm_sub_rev]] at w
  --> w : (∑ i, ∑ j, W ‖x i - x j‖ - ∑ i, W ‖x i - x i‖) / 2 ≤ ∑ i, ∑ i_1 < i, 1 / ‖x i - x i_1‖
  have u:Numerics.lower+A e x-A 0 x-V x≤_:=le_trans (by
   --> ⊢ Numerics.lower + A e x - A 0 x - V x ≤ ∑ i, (mu + (13 / rad e 0 (x i) + 6 / rad e 1 (x i)) - (U 0 ‖x i - C 0‖ + U 1 ‖x i - C 1‖))
   simp only [Numerics.lower,A,V,r0,Finset.sum_range_succ,Finset.sum_range_zero,zero_add,Finset.sum_sub_distrib,Finset.sum_add_distrib,mul_one_div,sub_self,norm_zero,Finset.sum_const,Finset.card_fin,nsmul_eq_mul,Nat.cast_ofNat] at b w ⊢
   --> b : 0 ≤ ∑ i, ∑ j, W ‖x i - x j‖ - 2 * (∑ x_1, U 0 ‖x x_1 - C 0‖ + ∑ x_1, U 1 ‖x x_1 - C 1‖) + DD
   --> w : (∑ i, ∑ j, W ‖x i - x j‖ - 19 * W 0) / 2 ≤ ∑ i, ∑ i_1 < i, 1 / ‖x i - x i_1‖
   --> ⊢ 19 * mu - DD / 2 - 19 * W 0 / 2 + 78 / 3.747 + (∑ x_1, 13 / rad e 0 (x x_1) + ∑ x_1, 6 / rad e 1 (x x_1)) - (∑ x_1, 13 / ‖x x_1 - C 0‖ + ∑ x_1, 6 / ‖x x_1 - C 1‖) - (∑ x_1, ∑ j < x_1, 1 / ‖x x_1 - x j‖ - (∑ x_1, 13 / ‖x x_1 - C 0‖ + ∑ x_1, 6 / ‖x x_1 - C 1‖) + 78 / 3.747) ≤ 19 * mu + (∑ x_1, 13 / rad e 0 (x x_1) + ∑ x_1, 6 / rad e 1 (x x_1)) - (∑ x_1, U 0 ‖x x_1 - C 0‖ + ∑ x_1, U 1 ‖x x_1 - C 1‖)
   linarith only [b,w]) a
  --> u : Numerics.lower + A e x - A 0 x - V x ≤ ∑ i, ∑ k, (dv e 0 k (x i) + dv e 1 k (x i) - (fl e 0 k (x i) + fl e 1 k (x i)) ^ 2) / 2
  have v:=Finset.sum_le_sum (s:=.univ) fun i _=>Finset.sum_le_sum (s:=.univ) fun k _=>(show ∀a b c d:ℝ,(a-b^2)/2*c^2≤ d^2/2+1/2*(a*c^2+b*(2*c*d)) from fun a b c d=>by nlinarith only [sq_nonneg (b*c+d)]) (dv e 0 k (x i)+dv e 1 k (x i)) (fl e 0 k (x i)+fl e 1 k (x i)) (f x) (fderiv ℝ f x (ee i k))
  --> v : ∑ i, ∑ i_1, (dv e 0 i_1 (x i) + dv e 1 i_1 (x i) - (fl e 0 i_1 (x i) + fl e 1 i_1 (x i)) ^ 2) / 2 * f x ^ 2 ≤ ∑ i, ∑ i_1, ((fderiv ℝ f x) (ee i i_1) ^ 2 / 2 + 1 / 2 * ((dv e 0 i_1 (x i) + dv e 1 i_1 (x i)) * f x ^ 2 + (fl e 0 i_1 (x i) + fl e 1 i_1 (x i)) * (2 * f x * (fderiv ℝ f x) (ee i i_1))))
  simp only [Finset.sum_add_distrib,←Finset.sum_mul] at v
  --> v : (∑ i, ∑ i_1, …) * f x ^ 2 ≤ ∑ x_1, ∑ x_2, (fderiv ℝ f x) (ee x_1 x_2) ^ 2 / 2 + ∑ x_1, ∑ x_2, 1 / 2 * ((dv e 0 x_2 (x x_1) + dv e 1 x_2 (x x_1)) * f x ^ 2 + (fl e 0 x_2 (x x_1) + fl e 1 x_2 (x x_1)) * (2 * f x * (fderiv ℝ f x) (ee x_1 x_2)))
  dsimp only [kin]
  --> ⊢ … ≤ ∑ i, ∑ k, (fderiv ℝ f x) (ee i k) ^ 2 / 2 + V x * f x ^ 2 + …
  linear_combination v+mul_le_mul_of_nonneg_right u (sq_nonneg (f x)))
 --> this : ∫ (x : Fin 19 → Space), Numerics.lower * f x ^ 2 + A e x * f x ^ 2 - A 0 x * f x ^ 2 ≤ ∫ (x : Fin 19 → Space), kin f x + V x * f x ^ 2 + ∑ i, ∑ i_1, 1 / 2 * ((dv e 0 i_1 (x i) + dv e 1 i_1 (x i)) * f x ^ 2 + (fl e 0 i_1 (x i) + fl e 1 i_1 (x i)) * (2 * f x * (fderiv ℝ f x) (ee i i_1)))
 rw [L.e,R.e] at this
 --> this : (Numerics.lower * 1 + ∫ (x : Fin 19 → Space), A e x * f x ^ 2) - ∫ (x : Fin 19 → Space), A 0 x * f x ^ 2 ≤ particles.energy f + ∑ i, ∑ i, 1 / 2 * 0
 simp only [mul_zero,Finset.sum_const_zero] at this
 --> this : … ≤ particles.energy f + 0
 linarith only [this]
end
theorem main : Facts → Claim (-772.268) ∧ ¬Claim (-630.379) := by
 intro F
 --> F : Facts
 obtain ⟨-,-,-,-,-,-,-,-,-,⟨l,u⟩,o,-⟩:=id F
 --> l : -772.268 ≤ Numerics.lower;  u : Numerics.upper + 1e-5 * ∑ i ∈ range 19, TT (site i) < -630.379
 --> o : ∀ a < 2, ∀ i < 16, 0 < oc a i
 have P (x):ps x≠0:=(Finset.prod_pos fun (i:Fin 19) _=>div_pos (Finset.sum_pos (fun j h=>mul_pos (o _ (st i) j (mr h)) (exp_pos _)) (by simp)) (sqrt_pos.2 (F.2.1 _ (st i)))).ne'
 have B:Numerics.lower∈lowerBounds (particles.energy '' {f|particles.IsState f}):=by rintro _ ⟨f,h,rfl⟩;/-> f : (Fin 19 → Space) → ℝ;  h : f ∈ {f | particles.IsState f}  ⊢ Numerics.lower ≤ particles.energy f -/ exact low F P h
 have U:=up F ⟨_,B⟩ P
 --> U : quantity ≤ Numerics.upper + 1e-5 * ∑ i, TT (site ↑i)
 rw [Finset.sum_range] at u
 --> u : Numerics.upper + 1e-5 * ∑ i, TT (site ↑i) < -630.379
 have L:Numerics.lower≤ quantity:=le_csInf (Set.nonempty_iff_ne_empty.2 fun h=>by
  --> h : particles.energy '' {ψ | particles.IsState ψ} = ∅  ⊢ False
  have:quantity=0:=by rw [quantity,Particles.groundEnergy,h,Real.sInf_empty]
  linarith) B
 unfold Claim;/-> ⊢ -772.268 ≤ quantity ∧ ¬-630.379 ≤ quantity -/ constructor <;> linarith
```
